# Energy of adenine (C₅H₅N₅): bounds proved in Lean

## Problem

I want rigorous lower and upper bounds on the ground-state energy of adenine (C₅H₅N₅), in hartree. It has 70 electrons, whose total spin is free. The Hamiltonian is the nonrelativistic Coulomb one, with fixed point nuclei, and the energy includes their repulsion. The Lean file below gives their positions in bohr.

## Result

The exact value is between -485.1178 and -463.9198. The bounds differ by 4.4% of the size of the lower one.

## The claim in Lean 4

```lean
import Mathlib

open MeasureTheory

abbrev Space := EuclideanSpace ℝ (Fin 3)

/-- `N` quantum particles: their masses, their potential energy, and a condition on their wave function. -/
structure Particles (N : ℕ) where
  mass : Fin N → ℝ
  potential : (Fin N → Space) → ℝ
  Allowed : ((Fin N → Space) → ℝ) → Prop

def Particles.IsState {N : ℕ} (S : Particles N) (ψ : (Fin N → Space) → ℝ) : Prop :=
  ContDiff ℝ (⊤ : ℕ∞) ψ ∧ HasCompactSupport ψ ∧ S.Allowed ψ ∧ ∫ x, ψ x ^ 2 = 1

noncomputable def kinetic {N : ℕ} (mass : Fin N → ℝ) (ψ : (Fin N → Space) → ℝ)
    (x : Fin N → Space) : ℝ :=
  ∑ i, ∑ k, fderiv ℝ ψ x (Pi.single i (EuclideanSpace.single k 1)) ^ 2 / (2 * mass i)

noncomputable def Particles.energy {N : ℕ} (S : Particles N) (ψ : (Fin N → Space) → ℝ) : ℝ :=
  ∫ x, (kinetic S.mass ψ x + S.potential x * ψ x ^ 2)

noncomputable def Particles.groundEnergy {N : ℕ} (S : Particles N) : ℝ :=
  sInf (S.energy '' {ψ | S.IsState ψ})

/-- The Pauli principle for electrons, of which the first `up` have spin up and the rest spin down. -/
def Pauli {N : ℕ} (up : ℕ) (ψ : (Fin N → Space) → ℝ) : Prop :=
  ∀ i j : Fin N, i ≠ j → (i.val < up ↔ j.val < up) → ∀ x, ψ (x ∘ Equiv.swap i j) = -ψ x

/-- The Coulomb energy of electrons at `x`, among nuclei given as (charge, position). -/
noncomputable def coulomb {N : ℕ} (nuclei : List (ℝ × Space)) (x : Fin N → Space) : ℝ :=
  ∑ i, ((∑ j ∈ Finset.Iio i, 1 / ‖x i - x j‖) - (nuclei.map fun n => n.1 / ‖x i - n.2‖).sum)

/-- The Coulomb repulsion of the nuclei, with each pair counted once. -/
noncomputable def nuclearRepulsion : List (ℝ × Space) → ℝ
  | [] => 0
  | n :: rest => (rest.map fun m => n.1 * m.1 / ‖n.2 - m.2‖).sum + nuclearRepulsion rest

/-- `N` electrons, `up` of them with spin up, among fixed nuclei. -/
noncomputable def molecule (N up : ℕ) (nuclei : List (ℝ × Space)) : Particles N where
  mass _ := 1
  potential x := coulomb nuclei x + nuclearRepulsion nuclei
  Allowed := Pauli up

/-- The same particles, with a further condition on their wave function. -/
def Particles.restrict {N : ℕ} (S : Particles N) (P : ((Fin N → Space) → ℝ) → Prop) : Particles N :=
  { S with Allowed := fun ψ => S.Allowed ψ ∧ P ψ }

/-- The same particles, with `V` added to their potential energy. -/
def Particles.perturb {N : ℕ} (S : Particles N) (V : (Fin N → Space) → ℝ) : Particles N :=
  { S with potential := fun x => S.potential x + V x }

/-- The energy levels, by the min-max principle. They are counted from 0, with multiplicity. -/
noncomputable def Particles.level {N : ℕ} (S : Particles N) (k : ℕ) : ℝ :=
  sInf {E | ∃ ψ : Fin (k + 1) → (Fin N → Space) → ℝ, ∀ c : Fin (k + 1) → ℝ, ∑ a, c a ^ 2 = 1 →
    S.IsState (∑ a, c a • ψ a) ∧ S.energy (∑ a, c a • ψ a) ≤ E}

noncomputable def mean {N : ℕ} (f ψ : (Fin N → Space) → ℝ) : ℝ :=
  ∫ x, f x * ψ x ^ 2

/-- The value of `A` in the ground state, or its least value if there are several: the lower limit of
`A ψ` as the energy of `ψ` tends to the lowest. -/
noncomputable def Particles.groundValue {N : ℕ} (S : Particles N) (A : ((Fin N → Space) → ℝ) → ℝ) : ℝ :=
  sSup {a | ∃ ε > 0, ∀ ψ, S.IsState ψ → S.energy ψ ≤ S.groundEnergy + ε → a ≤ A ψ}

noncomputable def nuclei : List (ℝ × Space) :=
  [(7, !₂[-3.611, -3.326, 0]), (6, !₂[-2.334, -1.131, 0]), (7, !₂[-3.636, 1.031, 0]),
   (6, !₂[-2.395, 3.203, 0]), (7, !₂[0.068, 3.586, 0]), (6, !₂[1.378, 1.436, 0]),
   (7, !₂[3.929, 1.074, 0]), (6, !₂[4.293, -1.485, 0]), (7, !₂[2.214, -2.778, 0]),
   (6, !₂[0.321, -1.002, 0]), (1, !₂[-5.507, -3.291, 0]), (1, !₂[-2.652, -4.961, 0]),
   (1, !₂[-3.561, 4.883, 0]), (1, !₂[5.252, 2.438, 0]), (1, !₂[6.143, -2.312, 0])]

noncomputable def quantity : ℝ :=
  (molecule 70 35 nuclei).groundEnergy

def Claim (bound : ℝ) : Prop :=
  bound ≤ quantity
```

## Numerical facts

These assertions were checked in ball arithmetic. The proof assumes them, as the proposition `Facts` about exact real numbers, with their definitions in the namespace `Numerics`. A body of `...` stands for an array in the certificate.

```python
# Left out here: 87 repetitive lines, which define qm_gauss_derivative, qm_gauss_coefficient, qm_boys_down, qm_hermite_coulomb, qm_expansion, qm_product, qm_overlap, qm_slopes, qm_triple, qm_cell, qm_below_gaussian, qm_below_shell and more.

@table(15)
def nZ(a: Nat) -> Real:
    return (real(7) if a == 0 else real(6) if a == 1 else real(7) if a == 2 else real(6) if a == 3 else real(7) if a == 4 else real(6) if a == 5 else real(7) if a == 6 else real(6) if a == 7 else real(7) if a == 8 else real(6) if a == 9 else real(1) if a == 10 else real(1) if a == 11 else real(1) if a == 12 else real(1) if a == 13 else real(1))
@table(15,3)
def nX(a: Nat, k: Nat) -> Real:
    return ((real(-3.611) if k == 0 else real(-3.326) if k == 1 else real(0)) if a == 0 else (real(-2.334) if k == 0 else real(-1.131) if k == 1 else real(0)) if a == 1 else (real(-3.636) if k == 0 else real(1.031) if k == 1 else real(0)) if a == 2 else (real(-2.395) if k == 0 else real(3.203) if k == 1 else real(0)) if a == 3 else (real(0.068) if k == 0 else real(3.586) if k == 1 else real(0)) if a == 4 else (real(1.378) if k == 0 else real(1.436) if k == 1 else real(0)) if a == 5 else (real(3.929) if k == 0 else real(1.074) if k == 1 else real(0)) if a == 6 else (real(4.293) if k == 0 else real(-1.485) if k == 1 else real(0)) if a == 7 else (real(2.214) if k == 0 else real(-2.778) if k == 1 else real(0)) if a == 8 else (real(0.321) if k == 0 else real(-1.002) if k == 1 else real(0)) if a == 9 else (real(-5.507) if k == 0 else real(-3.291) if k == 1 else real(0)) if a == 10 else (real(-2.652) if k == 0 else real(-4.961) if k == 1 else real(0)) if a == 11 else (real(-3.561) if k == 0 else real(4.883) if k == 1 else real(0)) if a == 12 else (real(5.252) if k == 0 else real(2.438) if k == 1 else real(0)) if a == 13 else (real(6.143) if k == 0 else real(-2.312) if k == 1 else real(0)))
@table(25)
def hnt(h: Nat) -> Nat:
    return (1 if h == 0 else 1 if h == 1 else 1 if h == 2 else 1 if h == 3 else 1 if h == 4 else 1 if h == 5 else 3 if h == 6 else 1 if h == 7 else 2 if h == 8 else 2 if h == 9 else 1 if h == 10 else 3 if h == 11 else 3 if h == 12 else 3 if h == 13 else 2 if h == 14 else 2 if h == 15 else 2 if h == 16 else 2 if h == 17 else 3 if h == 18 else 3 if h == 19 else 6 if h == 20 else 3 if h == 21 else 4 if h == 22 else 2 if h == 23 else 3)
def hsq(h: Nat) -> Real:
    return (real(1)/(4*pi*1) if h == 0 else real(3)/(2*pi*2) if h == 1 else real(3)/(4*pi*1) if h == 2 else real(3)/(2*pi*2) if h == 3 else real(5)/(2*pi*24) if h == 4 else real(5)/(2*pi*6) if h == 5 else real(10)/(4*pi*2) if h == 6 else real(5)/(2*pi*6) if h == 7 else real(5)/(2*pi*24) if h == 8 else real(7)/(2*pi*720) if h == 9 else real(7)/(2*pi*120) if h == 10 else real(14)/(2*pi*24) if h == 11 else real(42)/(4*pi*6) if h == 12 else real(14)/(2*pi*24) if h == 13 else real(7)/(2*pi*120) if h == 14 else real(7)/(2*pi*720) if h == 15 else real(9)/(2*pi*40320) if h == 16 else real(9)/(2*pi*5040) if h == 17 else real(18)/(2*pi*720) if h == 18 else real(54)/(2*pi*120) if h == 19 else real(216)/(4*pi*24) if h == 20 else real(54)/(2*pi*120) if h == 21 else real(18)/(2*pi*720) if h == 22 else real(9)/(2*pi*5040) if h == 23 else real(9)/(2*pi*40320))
def hqq(h: Nat, t: Nat) -> Real:
    return ((real(1)) if h == 0 else (real(1)) if h == 1 else (real(1)) if h == 2 else (real(1)) if h == 3 else (real(6)) if h == 4 else (real(3)) if h == 5 else (real(-1/2) if t == 0 else real(-1/2) if t == 1 else real(1)) if h == 6 else (real(3)) if h == 7 else (real(3) if t == 0 else real(-3)) if h == 8 else (real(45) if t == 0 else real(-15)) if h == 9 else (real(30)) if h == 10 else (real(-3/2) if t == 0 else real(-3/2) if t == 1 else real(6)) if h == 11 else (real(-3/2) if t == 0 else real(-3/2) if t == 1 else real(1)) if h == 12 else (real(-3/2) if t == 0 else real(-3/2) if t == 1 else real(6)) if h == 13 else (real(15) if t == 0 else real(-15)) if h == 14 else (real(15) if t == 0 else real(-45)) if h == 15 else (real(420) if t == 0 else real(-420)) if h == 16 else (real(315) if t == 0 else real(-105)) if h == 17 else (real(-15) if t == 0 else real(-15) if t == 1 else real(90)) if h == 18 else (real(-15/2) if t == 0 else real(-15/2) if t == 1 else real(10)) if h == 19 else (real(3/8) if t == 0 else real(3/4) if t == 1 else real(-3) if t == 2 else real(3/8) if t == 3 else real(-3) if t == 4 else real(1)) if h == 20 else (real(-15/2) if t == 0 else real(-15/2) if t == 1 else real(10)) if h == 21 else (real(-15/2) if t == 0 else real(45) if t == 1 else real(15/2) if t == 2 else real(-45)) if h == 22 else (real(105) if t == 0 else real(-315)) if h == 23 else (real(105) if t == 0 else real(-630) if t == 1 else real(105)))
@table(25,6)
def hco(h: Nat, t: Nat) -> Real:
    return sqrt(hsq(h))*hqq(h,t)
@table(25,6,3)
def hmo(h: Nat, t: Nat, k: Nat) -> Nat:
    return (((0 if k == 0 else 0 if k == 1 else 0)) if h == 0 else ((0 if k == 0 else 1 if k == 1 else 0)) if h == 1 else ((0 if k == 0 else 0 if k == 1 else 1)) if h == 2 else ((1 if k == 0 else 0 if k == 1 else 0)) if h == 3 else ((1 if k == 0 else 1 if k == 1 else 0)) if h == 4 else ((0 if k == 0 else 1 if k == 1 else 1)) if h == 5 else ((2 if k == 0 else 0 if k == 1 else 0) if t == 0 else (0 if k == 0 else 2 if k == 1 else 0) if t == 1 else (0 if k == 0 else 0 if k == 1 else 2)) if h == 6 else ((1 if k == 0 else 0 if k == 1 else 1)) if h == 7 else ((2 if k == 0 else 0 if k == 1 else 0) if  … (2430 more characters)
def dNA() -> Nat: ...
def dNP() -> Nat: ...
def fa(x: Nat) -> Nat: ...
def fh(x: Nat) -> Nat: ...
def fl(x: Nat) -> Nat: ...
def el(x: Nat) -> Nat: ...
def fe(x: Nat) -> Real: ...
def fn(x: Nat) -> Real: ...
NA = dNA()
NP = dNP()
def pz(x: Real) -> Real:
    return max(x,0.000244140625)
@table(NA)
def ex(i: Nat) -> Real:
    return pz(fe(i))
@table(NA,6)
def fc(i: Nat, t: Nat) -> Real:
    return fn(i)*hco(fh(i),t)
@table(15,15)
def dis(a: Nat, b: Nat) -> Real:
    return sum((nX(a,k)-nX(b,k))**2 for k in range(3))
def xx(h: Real, u: Real, v: Real, i: Nat, j: Nat) -> Real:
    return 1 if i+j == 0 else (u if i == 1 else v) if i+j == 1 else qm_expansion(i,j,0,h,u,v)
def tri(i: Nat, j: Nat, c: Real, a: Nat) -> Real:
    p = 1/(ex(i)+ex(j)+c)
    h = p/2
    def P(k: Nat) -> Real:
        return (ex(i)*nX(fa(i),k)+ex(j)*nX(fa(j),k)+c*nX(a,k))*p
    @table(3)
    def U(k: Nat) -> Real:
        return P(k)-nX(fa(i),k)
    @table(3)
    def V(k: Nat) -> Real:
        return P(k)-nX(fa(j),k)
    return exp(-(ex(i)*ex(j)*dis(fa(i),fa(j))+c*(ex(i)*dis(fa(i),a)+ex(j)*dis(fa(j),a)))*p)*sqrt(pi*p)**3*sum(fc(i,t)*fc(j,u)*prod(xx(h,U(k),V(k),hmo(fh(i),t,k),hmo(fh(j),u,k)) for k in range(3)) for t in range(hnt(fh(i))) for u in range(hnt(fh(j))))
@table(NA,NA)
def ovT(i: Nat, j: Nat) -> Real:
    return tri(i,j,0,0) if j <= i else 0
def ov(i: Nat, j: Nat) -> Real:
    return ovT(max(i,j),min(i,j))
@table(NP,NP)
def kiT(i: Nat, j: Nat) -> Real:
    return sum(fc(i,t)*sum(prod(qm_slopes(ex(i),nX(fa(i),m),hmo(fh(i),t,m),ex(j),nX(fa(j),m),hmo(fh(j),u,m)) if m == k else qm_overlap(ex(i),nX(fa(i),m),hmo(fh(i),t,m),ex(j),nX(fa(j),m),hmo(fh(j),u,m)) for m in range(3))/2 for k in range(3))*fc(j,u) for t in range(hnt(fh(i))) for u in range(hnt(fh(j)))) if j <= i else 0
def ki(i: Nat, j: Nat) -> Real:
    return kiT(max(i,j),min(i,j))
@table(NA,5,5)
def he(i: Nat, n: Nat, t: Nat) -> Real:
    return qm_expansion(n,0,t,1/(2*ex(i)),0,0)
@table(NA,5,5)
def hes(i: Nat, n: Nat, t: Nat) -> Real:
    return he(i,n,t)*(-1)**t
@table(15,15,3,9,9)
def gco(a: Nat, b: Nat, k: Nat, t: Nat, n: Nat) -> Real:
    return qm_gauss_coefficient(t,n,nX(a,k)-nX(b,k))
def cax(i: Nat, j: Nat, k: Nat, l: Nat, m: Nat, n: Nat) -> Real:
    return sum(he(i,l,t)*sum(hes(j,m,s)*gco(fa(i),fa(j),k,t+s,n) for s in range(m+1)) for t in range(l+1))
def cou(i: Nat, j: Nat) -> Real:
    p = ex(i)*ex(j)/(ex(i)+ex(j))
    x = p*dis(fa(i),fa(j))
    L = fl(i)+fl(j)
    e = exp(-x)
    top = boys(L,x)
    @table(L+1)
    def F(n: Nat) -> Real:
        return (-2*p)**n*(qm_boys_down(n,L-n,x,e,top) if n <= L else boys(n,x))
    def C(t: Nat, u: Nat) -> Real:
        def d(k: Nat) -> Nat:
            return hmo(fh(i),t,k)+hmo(fh(j),u,k)+1
        @table(d(1))
        def c1(n: Nat) -> Real:
            return cax(i,j,1,hmo(fh(i),t,1),hmo(fh(j),u,1),n)
        @table(d(2))
        def c2(n: Nat) -> Real:
            return cax(i,j,2,hmo(fh(i),t,2),hmo(fh(j),u,2),n)
        return sum(cax(i,j,0,hmo(fh(i),t,0),hmo(fh(j),u,0),a)*sum(c1(b)*sum(c2(c)*F(a+b+c) for c in range(d(2))) for b in range(d(1))) for a in range(d(0)))
    w = 2*pi**2*sqrt(pi/(ex(i)+ex(j)))/(ex(i)*ex(j))
    return sum(fc(i,t)*sum(fc(j,u)*(w*C(t,u)) for u in range(hnt(fh(j)))) for t in range(hnt(fh(i))))
@table(NA,NA)
def coT(i: Nat, j: Nat) -> Real:
    return cou(i,j) if j <= i else 0
def co(i: Nat, j: Nat) -> Real:
    return coT(max(i,j),min(i,j))
enuc = sum(nZ(a)*nZ(b)/sqrt(dis(a,b)) for a in range(15) for b in range(a))

def frA(x: Nat, y: Nat) -> Real: ...
def frB(x: Nat, y: Nat) -> Real: ...
def frC(x: Nat, y: Nat) -> Real: ...
def frH(x: Nat) -> Real: ...
def frT(x: Nat) -> Real: ...
def frN(x: Nat) -> Nat: ...
def fer(s: Nat, a: Nat, x: Real) -> Real:
    return 1/(pz(frA(s,el(a)))+abs(frB(s,el(a)))*exp(pz(frC(s,el(a)))*x))
def frg(s: Nat, i: Nat) -> Real:
    return (i-frN(s)/2)*frH(s)
@table(2,2,2403,15)
def frd(s: Nat, k: Nat, i: Nat, a: Nat) -> Real:
    return max(0,max(0 if i == 0 else frg(s,i)-nX(a,k),0 if i == frN(s) else nX(a,k)-frg(s,i+1)))**2
assert all(sum(fer(s,a,frd(s,0,i,a)+frd(s,1,j,a)) for a in range(10+5*s)) <= frT(s) for s in range(2) for i in range(frN(s)+1) for j in range(frN(s)+1))

def rNC() -> Nat: ...
def rK(x: Nat, y: Nat) -> Nat: ...
def rsn(x: Nat, y: Nat, z: Nat) -> Nat: ...
def rNB(x: Nat, y: Nat) -> Nat: ...
def rix(x: Nat, y: Nat, z: Nat, u: Nat) -> Nat: ...
def rgd(x: Nat) -> Real: ...
def rC(x: Nat, y: Nat, z: Nat, u: Nat) -> Real: ...
def rG(x: Nat, y: Nat, z: Nat, u: Nat) -> Real: ...
def rD(x: Nat, y: Nat, z: Nat, u: Nat) -> Real: ...
def rnu(x: Nat, y: Nat, z: Nat) -> Real: ...
def rla(x: Nat, y: Nat, z: Nat) -> Real: ...
def rbe(x: Nat, y: Nat, z: Nat) -> Real: ...
def rbn(x: Nat, y: Nat, z: Nat) -> Real: ...
def wex(x: Nat) -> Real: ...
def wco(x: Nat, y: Nat) -> Real: ...
def rflo() -> Real: ...
def ret() -> Real: ...
NC = rNC()
def wb(j: Nat) -> Real:
    return abs(wex(j))
def wc(e: Nat, j: Nat) -> Real:
    return abs(wco(e,j))
def Wr(e: Nat, x: Real) -> Real:
    return sum(wc(e,j)*exp(-wb(j)*x**2) for j in range(24))
def kw(e: Nat, x: Real) -> Real:
    return 1/(pz(frA(1,e))+abs(frB(1,e))*exp(pz(frC(1,e))*x**2))+abs(rflo())
def rh(c: Nat) -> Real:
    return rgd(c+1)-rgd(c)
def rp(e: Nat, c: Nat) -> Real:
    return kw(e,rgd(c+1))*rgd(c)**2/2
@table(3,6,NC)
def rq(e: Nat, l: Nat, c: Nat) -> Real:
    return kw(e,rgd(c+1))*(l*(real(l)+1)/2)+ret()-rgd(c+1)**2*Wr(e,rgd(c))
@table(3,6,NC)
def rA(e: Nat, l: Nat, c: Nat) -> Real:
    return (rp(e,c)-rh(c)**2*(abs(rq(e,l,c))+rq(e,l,c)**2/rnu(e,l,c)+rla(e,l,c)))/rh(c)
def rtl(m: Nat, b: Real) -> Real:
    return rgd(0)**m*exp(rgd(0))+exp((real(m)+1-b*rgd(NC))*rgd(NC))
def rcf(e: Nat, l: Nat, k: Nat, t: Nat) -> Real:
    return rC(e,l,k,t)*rbn(e,l,t)
def rsg(c: Nat, s: Nat) -> Real:
    return rgd(c)+rh(c)*s/24
def rtm(m: Nat, b: Real, x: Real, y: Real) -> Real:
    return x**m*exp(-b*y**2)
def rer(e: Nat, l: Nat, c: Nat, k: Nat, x: Real, y: Real) -> Real:
    @table(rNB(e,l))
    def lo(t: Nat) -> Real:
        return rtm(l+2,pz(rbe(e,l,t)),x,y)
    @table(rNB(e,l))
    def hi(t: Nat) -> Real:
        return rtm(l+2,pz(rbe(e,l,t)),y,x)
    return abs(sum(rcf(e,l,k,t)*(lo(t)+hi(t))/2 for t in range(rNB(e,l)))-rG(e,l,k,c))+sum(abs(rcf(e,l,k,t))*((hi(t)-lo(t))/2) for t in range(rNB(e,l)))
@table(3,6)
def rta(e: Nat, l: Nat) -> Real:
    return sum(sum(abs(rcf(e,l,k,t))*rtl(l+2,pz(rbe(e,l,t))) for t in range(rNB(e,l)))**2 for k in range(rK(e,l)))/(ret()/2)+sum(rh(c)*(sum(rD(e,l,k,c)**2 for k in range(rK(e,l)))/rnu(e,l,c)+sum((abs(rG(e,l,k,c))+rD(e,l,k,c))**2 for k in range(rK(e,l)))/rla(e,l,c)) for c in range(NC))
def rsi(e: Nat, l: Nat, k: Nat) -> Real:
    return 1 if rsn(e,l,k) == 0 else -1
@table(3,6,10)
def rsw(e: Nat, l: Nat, k: Nat) -> Real:
    return 1-rta(e,l) if rsn(e,l,k) == 0 else -(1/(1-rta(e,l)))
@table(3,6,10,NC+1)
def rv(e: Nat, l: Nat, k: Nat, c: Nat) -> Real:
    return rh(c)*rG(e,l,k,c) if c < NC else 0
def rdg(e: Nat, l: Nat, i: Nat) -> Real:
    return (rA(e,l,i)+rh(i)*(rq(e,l,i)-2*rnu(e,l,i)) if i < NC else 0)+(rA(e,l,i-1) if 0 < i else 0)
assert 0 < ret() and 0 < rgd(0) and 0 < rgd(NC) and all(0 < rgd(c) for c in range(NC))
assert all(rK(e,5) == 0 and sum(wc(e,j)*rtl(2,wb(j)) for j in range(24)) <= ret()/2 for e in range(3)) and all(3 <= wb(j)*rgd(NC) for j in range(24))
assert all(real(l+2)+1 <= pz(rbe(e,l,t))*rgd(NC) for e in range(3) for l in range(6) for t in range(rNB(e,l)))
assert all(rgd(c) < rgd(c+1) and 0 < rnu(e,l,c) and 0 < rla(e,l,c) and 0 <= rA(e,l,c) for e in range(3) for l in range(6) for c in range(NC))
assert all(rer(e,l,c,k,rsg(c,s),rsg(c,s+1)) <= rD(e,l,k,c) for e in range(3) for l in range(6) for c in range(NC) for k in range(rK(e,l)) for s in range(24))
assert all(psd(NC+1,lambda i,j: (rdg(e,l,i) if i == j else 0)+(-2*rA(e,l,i) if j == i+1 else 0)+sum(rsw(e,l,k)*(rv(e,l,k,i)*rv(e,l,k,j)) for k in range(rK(e,l)))) for e in range(3) for l in range(6))
assert all(el(a) < 3 for a in range(15))
assert all(fa(rix(a,l,m,t)) == a and fh(rix(a,l,m,t)) == l*l+m and fe(rix(a,l,m,t)) == rbe(el(a),l,t) and fn(rix(a,l,m,t)) == rbn(el(a),l,t) for a in range(15) for l in range(5) for m in range(2*l+1) for t in range(rNB(el(a),l)))
assert all(rta(e,l) < 1 for e in range(3) for l in range(6))
theta = frT(1)+15*abs(rflo())+120*ret()

def bN(x: Nat, y: Nat) -> Nat: ...
def bix(x: Nat, y: Nat, z: Nat) -> Nat: ...
def bps(x: Nat, y: Nat, z: Nat) -> Nat: ...
def rps(x: Nat) -> Nat: ...
def bL(x: Nat, y: Nat, z: Nat, u: Nat) -> Real: ...
def bnn(a: Nat, j: Nat) -> Nat:
    return bN(a,j)
@table(15,24,260,260)
def bG(a: Nat, j: Nat, t: Nat, u: Nat) -> Real:
    return tri(bix(a,j,t),bix(a,j,u),-wb(j),a) if t < bN(a,j) and u < bN(a,j) else 0
@table(15,24,260,260)
def bH(a: Nat, j: Nat, k: Nat, t: Nat) -> Real:
    return sum(bL(a,j,k,u)*bG(a,j,t,u) for u in range(bN(a,j))) if t < bN(a,j) and k < bN(a,j) else 0
assert all(bix(a,j,t) < NA and bps(a,j,bix(a,j,t)) == t for a in range(15) for j in range(24) for t in range(bN(a,j)))
assert all(wb(j) < 2*ex(bix(a,j,t)) for a in range(15) for j in range(24) for t in range(bN(a,j)))
assert all(psd(bN(a,j),lambda k,m: (real(1) if k == m else 0)-sum(bL(a,j,k,t)*bH(a,j,m,t) for t in range(bN(a,j)))) for a in range(15) for j in range(24))
@table(NA,NA)
def Fb(i: Nat, n: Nat) -> Real:
    return sum(wc(el(a),j)*sum(bL(a,j,k,bps(a,j,i))*bL(a,j,k,bps(a,j,n)) for k in range(bN(a,j))) if (bps(a,j,i) < bN(a,j) and bix(a,j,bps(a,j,i)) == i) and (bps(a,j,n) < bN(a,j) and bix(a,j,bps(a,j,n)) == n) else 0 for a in range(15) for j in range(24))
assert all(rix(a,l,m,t) < NA and rps(rix(a,l,m,t)) == t for a in range(15) for l in range(5) for m in range(2*l+1) for t in range(rNB(el(a),l)))
@table(NA,NA)
def Fv(i: Nat, n: Nat) -> Real:
    return sum(sum(rsi(el(a),l,k)*(rC(el(a),l,k,rps(i))*rC(el(a),l,k,rps(n))) for k in range(rK(el(a),l))) if (rps(i) < rNB(el(a),l) and rix(a,l,m,rps(i)) == i) and (rps(n) < rNB(el(a),l) and rix(a,l,m,rps(n)) == n) else 0 for a in range(15) for l in range(5) for m in range(2*l+1))
@table(NP,NP)
def WmT(i: Nat, n: Nat) -> Real:
    return sum(0 if wco(el(a),j) == 0 else wc(el(a),j)*tri(i,n,wb(j),a) for a in range(15) for j in range(24)) if n <= i else 0
def Wm(i: Nat, j: Nat) -> Real:
    return WmT(max(i,j),min(i,j))

def dNL() -> Nat: ...
def lh(x: Nat) -> Nat: ...
def lk(x: Nat) -> Nat: ...
def lix(x: Nat, y: Nat) -> Nat: ...
def lps(x: Nat, y: Nat) -> Nat: ...
def pb(x: Nat) -> Nat: ...
def pp(x: Nat) -> Nat: ...
def pz2(x: Nat) -> Nat: ...
def pm(x: Nat, y: Nat) -> Nat: ...
def psh(x: Nat) -> Nat: ...
def pLo(x: Nat) -> Nat: ...
def pHi(x: Nat) -> Nat: ...
def pNS() -> Nat: ...
def le(x: Nat, y: Nat) -> Real: ...
def ln(x: Nat, y: Nat) -> Real: ...
def vd(x: Nat) -> Real: ...
def vg(x: Nat) -> Real: ...
def vb() -> Real: ...
def yan(x: Nat, y: Nat, z: Nat, u: Nat, v: Nat) -> Real: ...
def yra(x: Nat, y: Nat, z: Nat, u: Nat, v: Nat) -> Real: ...
def omu() -> Real: ...
NL = dNL()
N2 = NL*NL
@table(13)
def pm1(k: Nat) -> Real:
    return 0 if k%2 == 1 else qm_overlap(1,0,k,0,0,0)
def pJ(p: Real, q: Real, s: Real, i: Nat, j: Nat) -> Real:
    return sum(choose(j,k)*(-s/q)**(j-k)*(pm1(k)/sqrt(q)**(k+1))*(pm1(i+(j-k))/sqrt(p-s**2/q)**(i+(j-k)+1)) for k in range(j+1))
def pal(e: Nat, t: Nat) -> Real:
    return 0 if t//8 == 0 else pz(frC(0,e))
def pbe(t: Nat) -> Real:
    return vb()-abs(vg(t%8))
@table(2,16)
def pcf(e: Nat, t: Nat) -> Real:
    return (pz(frA(0,e)) if t//8 == 0 else abs(frB(0,e)))*vd(t%8)
def pex(e: Nat, k: Nat, m: Nat, t: Nat) -> Real:
    return pz(le(e,k))+pz(le(e,m))-pbe(t)-pal(e,t)/4
@table(2,6,6,6,6,7,7,16)
def pJT(e: Nat, k: Nat, m: Nat, n: Nat, o: Nat, i: Nat, j: Nat, t: Nat) -> Real:
    return 0 if (i+j)%2 == 1 else pJ(pex(e,k,m,t),pex(e,n,o,t),pbe(t)-pal(e,t)/4,i,j)
def pI(e: Nat, p: Nat, q: Nat, r: Nat, s: Nat, a: Nat, b: Nat, c: Nat, d: Nat) -> Real:
    def I(k: Nat) -> Nat:
        return hmo(lh(p),a,k)+hmo(lh(r),c,k)
    def J(k: Nat) -> Nat:
        return hmo(lh(q),b,k)+hmo(lh(s),d,k)
    def T(k: Nat, t: Nat) -> Real:
        return pJT(e,lk(p),lk(r),lk(q),lk(s),I(k),J(k),t)
    return 0 if (I(0)+J(0))%2 == 1 or (I(1)+J(1))%2 == 1 or (I(2)+J(2))%2 == 1 else hco(lh(p),a)*hco(lh(q),b)*hco(lh(r),c)*hco(lh(s),d)*sum(pcf(e,t)*(T(0,t)*T(1,t)*T(2,t)) for t in range(16))
def pG(e: Nat, p: Nat, q: Nat, r: Nat, s: Nat) -> Real:
    return ln(e,p)*ln(e,q)*ln(e,r)*ln(e,s)*sum(pI(e,p,q,r,s,a,b,c,d) for a in range(hnt(lh(p))) for b in range(hnt(lh(q))) for c in range(hnt(lh(r))) for d in range(hnt(lh(s))))
assert all(vb() < pz(le(e,lk(p))) and pz(frC(0,e)) < 4*pz(le(e,lk(p))) for e in range(2) for p in range(NL))

def pfl(i: Nat) -> Nat:
    return psh(i//NL)*pNS()+psh(i%NL)
def yv(k: Nat, e: Nat, i: Nat, j: Nat) -> Real:
    lo = max(pLo(i),pLo(j))
    return sum(yan(lh(i//NL),lh(i%NL),lh(j//NL),lh(j%NL),lo+L)*yra(k,e,max(pfl(i),pfl(j)),min(pfl(i),pfl(j)),lo+L) for L in range(min(pHi(i),pHi(j))-lo))
def pG2(e: Nat, i: Nat, j: Nat) -> Real:
    return pG(e,i//NL,i%NL,j//NL,j%NL)
assert all(pb(i) < 8 and pp(i) < pz2(pb(i)) and pm(pb(i),pp(i)) == i for i in range(N2)) and all(pm(k,t) < N2 and pb(pm(k,t)) == k and pp(pm(k,t)) == t for k in range(8) for t in range(pz2(k)))
assert all(pb(i) == pb(j) or pG2(e,i,j) == 0 for e in range(2) for i in range(N2) for j in range(i))
@table(2,8,pz2(0),pz2(0))
def pC(e: Nat, k: Nat, t: Nat, u: Nat) -> Real:
    return yv(0,e,pm(k,t),pm(k,u)) if t < pz2(k) and u < pz2(k) else 0
@table(2,8,pz2(0),pz2(0))
def pGt(e: Nat, k: Nat, t: Nat, u: Nat) -> Real:
    return pG2(e,pm(k,t),pm(k,u)) if t < pz2(k) and u <= t else 0
@table(2,8,pz2(0),pz2(0))
def pGh(e: Nat, k: Nat, b: Nat, i: Nat) -> Real:
    return 2*sum(pC(e,k,b,j)*pGt(e,k,i,j) for j in range(i))+pC(e,k,b,i)*pGt(e,k,i,i) if b < pz2(k) and i < pz2(k) else 0
@table(2,8,pz2(0),pz2(0))
def pBt(e: Nat, k: Nat, a: Nat, b: Nat) -> Real:
    return 2*pC(e,k,a,b)-sum(pC(e,k,a,i)*pGh(e,k,b,i) for i in range(pz2(k))) if a < pz2(k) and b < pz2(k) else 0
def pB(e: Nat, i: Nat, j: Nat) -> Real:
    return pBt(e,pb(i),pp(i),pp(j)) if pb(i) == pb(j) else 0
def vlo(x: Real, y: Real) -> Real:
    return sum(vd(t)*exp(-abs(vg(t))*(y if 0 <= vd(t) else x)) for t in range(8))
vtl = sum(vd(t) if vg(t) == 0 else min(0,vd(t))*exp(-abs(vg(t))*64) for t in range(8))
def vr(i: Nat) -> Real:
    return 8*(i/500000)**2
assert 0 <= vb() and 0 < omu() and 0 < vtl and 1000000 <= exp(vb()*64)*vtl
assert all(0.001 <= vlo(vr(i)**2,vr(i+1)**2) and 1/(exp(vb()*vr(i)**2)*vlo(vr(i)**2,vr(i+1)**2)) <= (1-erf(omu()*vr(i+1)))/vr(i+1)+0.000001 for i in range(500000))
assert all(el(a) < 2 and fa(lix(a,p)) == a and fh(lix(a,p)) == lh(p) and fe(lix(a,p)) == le(el(a),lk(p)) and fn(lix(a,p)) == ln(el(a),p) for a in range(10) for p in range(NL)) and all(el(a) < 2 for a in range(10))
assert frT(0) <= 1

def sz(x: Nat, y: Nat, z: Nat) -> Real: ...
@table(3,2,8,pz2(0),pz2(0))
def sYt(y: Nat, e: Nat, k: Nat, t: Nat, u: Nat) -> Real:
    return yv(y+1,e,pm(k,t),pm(k,u)) if t < pz2(k) and u < pz2(k) else 0
def sY2(y: Nat, e: Nat, i: Nat, j: Nat) -> Real:
    return sYt(y,e,pb(i),pp(i),pp(j)) if pb(i) == pb(j) else 0
def sY(y: Nat, e: Nat, p: Nat, q: Nat, r: Nat, s: Nat) -> Real:
    return sY2(y,e,p*NL+q,r*NL+s)
def sR(e: Nat, p: Nat, q: Nat, r: Nat, s: Nat) -> Real:
    return 1/2*pB(e,p*NL+q,r*NL+s)-sY(0,e,p,q,r,s)-sY(1,e,p,r,s,q)+2*sY(2,e,p,s,r,q)+sY(2,e,p,r,s,q)
def sR2(e: Nat, i: Nat, j: Nat) -> Real:
    return sR(e,i//NL,i%NL,j//NL,j%NL)+sR(e,i%NL,i//NL,j%NL,j//NL)
@table(2,NL,NL)
def sS(e: Nat, p: Nat, q: Nat) -> Real:
    return ov(lix(e,p),lix(e,q))
@table(2,NL,NL)
def sla(e: Nat, p: Nat, q: Nat) -> Real:
    return sum((2*sY(0,e,p,r,q,s)+2*sY(0,e,r,p,s,q)-sY(0,e,p,r,s,q)-sY(0,e,r,p,q,s)-sY(1,e,p,r,q,s)-3*sY(2,e,p,r,q,s))*sS(e,r,s)+(sY(1,e,p,q,r,s)+sY(1,e,r,s,p,q))*sz(e,r,s) for r in range(NL) for s in range(NL))
@table(2)
def sco(e: Nat) -> Real:
    return sum(sY(0,e,p,q,r,s)*(4*sS(e,p,r)*sS(e,q,s)-2*sS(e,p,s)*sS(e,q,r))+sY(1,e,p,q,r,s)*(sz(e,p,q)*sz(e,r,s)) for p in range(NL) for q in range(NL) for r in range(NL) for s in range(NL))
assert all(psd(pz2(k),lambda t,u: sY2(y,e,pm(k,t),pm(k,u))) for y in range(3) for e in range(2) for k in range(8))
assert all(pb(i) == pb(j) or sR2(e,i,j) == 0 for e in range(2) for i in range(N2) for j in range(N2))
assert all(psd(pz2(k),lambda t,u: sR2(e,pm(k,t),pm(k,u))) for e in range(2) for k in range(8))
assert all(el(e) == e for e in range(2))
assert all(lix(a,p) < NA and lps(a,lix(a,p)) == p for a in range(10) for p in range(NL))
@table(NA,NA)
def Lam(i: Nat, j: Nat) -> Real:
    return sum(sla(el(a),lps(a,i),lps(a,j)) if (lps(a,i) < NL and lix(a,lps(a,i)) == i) and (lps(a,j) < NL and lix(a,lps(a,j)) == j) else 0 for a in range(10))

def oL(x: Nat, y: Nat) -> Real: ...
def oS() -> Real: ...
def et0() -> Real: ...
def oPs(x: Nat, y: Nat) -> Real: ...
def oNF() -> Nat: ...
def zb(x: Nat) -> Nat: ...
def zp(x: Nat) -> Nat: ...
def zs(x: Nat) -> Nat: ...
def zm(x: Nat, y: Nat) -> Nat: ...
@table(NP,NA)
def oE(m: Nat, i: Nat) -> Real:
    return sum(oL(m,j)*ov(j,i) for j in range(NP))
@table(NP,NP)
def oKh(b: Nat, i: Nat) -> Real:
    return sum(oL(b,j)*ki(i,j) for j in range(NP))
@table(NP,NP)
def oK(a: Nat, b: Nat) -> Real:
    return sum(oL(a,i)*oKh(b,i) for i in range(NP))
ot = 1+oS()
@table(NP,NP)
def oWh(b: Nat, i: Nat) -> Real:
    return sum(oL(b,j)*Wm(i,j) for j in range(NP))
@table(NA,NA)
def oA(i: Nat, j: Nat) -> Real:
    return ot**2/oS()*Fb(i,j)-ot*Fv(i,j)
@table(NP,NA)
def oAh(b: Nat, i: Nat) -> Real:
    return sum(oE(b,j)*oA(i,j) for j in range(NA))
@table(NA,NA)
def oD(i: Nat, j: Nat) -> Real:
    return ot/2*((Fv(j,i)+Fv(i,j))-(Fb(j,i)+Fb(i,j)))
@table(NP,NA)
def Mcy(a: Nat, j: Nat) -> Real:
    return sum(oE(a,i)*oD(j,i) for i in range(NA))
@table(NP,NP)
def Mcc(a: Nat, b: Nat) -> Real:
    return (ot*theta if a == b else 0)-ot*theta*oK(a,b)-ot/oS()*sum(oL(a,i)*oWh(b,i) for i in range(NP))+sum(oE(a,i)*oAh(b,i) for i in range(NA))
@table(NA,NA)
def Fil(i: Nat, j: Nat) -> Real:
    return sum(oPs(k,i)*oPs(k,j) for k in range(oNF()))
def Myy(i: Nat, j: Nat) -> Real:
    return oS()*Fb(i,j)-ot*Fv(i,j)+(Lam(i,j)+Fil(i,j))
def Mz(i: Nat, j: Nat) -> Real:
    return (Myy(i,j) if j < NA else Mcy(j-NA,i)) if i < NA else (Mcy(i-NA,j) if j < NA else Mcc(i-NA,j-NA))
def Gz(i: Nat, j: Nat) -> Real:
    return (1/(4*pi)*co(i,j) if j < NA else oE(j-NA,i)) if i < NA else (oE(i-NA,j) if j < NA else 2*oK(i-NA,j-NA))
ode = (1-120*et0()-ot*theta)/2
assert 0 < oS() and 0 <= ode
assert all(zb(i) < 2 and zp(i) < zs(zb(i)) and zm(zb(i),zp(i)) == i for i in range(NA+NP)) and all(zm(k,t) < NA+NP and zb(zm(k,t)) == k and zp(zm(k,t)) == t for k in range(2) for t in range(zs(k)))
assert all(zb(i) == zb(j) or Gz(i,j) == 0 for i in range(NA+NP) for j in range(NA+NP))
assert all(zb(i) == zb(j) or Mz(i,j) == 0 for i in range(NA+NP) for j in range(NA+NP))
@table(2,zs(0),zs(0))
def Gb(k: Nat, t: Nat, u: Nat) -> Real:
    return Gz(zm(k,t),zm(k,u)) if t < zs(k) and u < zs(k) else 0
@table(2,zs(0),zs(0))
def Mb(k: Nat, t: Nat, u: Nat) -> Real:
    return (Mz(zm(k,t),zm(k,u))+Mz(zm(k,u),zm(k,t)) if u < t else Mz(zm(k,t),zm(k,u)) if u == t else 0) if t < zs(k) and u < zs(k) else 0
@table(2,zs(0),zs(0))
def GM(k: Nat, b: Nat, i: Nat) -> Real:
    return sum(Gb(k,b,j)*Mb(k,i,j) for j in range(i+1)) if b < zs(k) and i < zs(k) else 0
assert all(psd(zs(k),lambda a,b: ode*Gb(k,a,b)+sum(Gb(k,a,i)*GM(k,b,i) for i in range(zs(k)))-(0.000000000000000000000000000000000001 if a == b else 0)) for k in range(2))

def qq(x: Nat, y: Nat) -> Real: ...
def qv(x: Nat) -> Real: ...
def ep() -> Real: ...
def qg(x: Nat) -> Real: ...
def qZ(x: Nat) -> Real: ...
qw = 1/(2*omu()**2)
def qP(e: Nat, r: Real, R: Real, k: Nat) -> Real:
    return qm_below_poles(et0(),-qZ(e),4,r,R,k)+sum(qm_below_soft(qq(e,t),1/sqrt(qw+(qw+pz(qv(t)))),4,r,R,k) for t in range(3))+sum(qm_below_gaussian(wc(e,j),wb(j),4,r,R,k) for j in range(24))
assert 0 < et0() and qg(0) == 0 and qg(6000) == 0 and all(nZ(a) == qZ(el(a)) for a in range(15))
assert all(-ep() <= qP(e,qg(i),qg(i+1),0)+sum(min(0,qP(e,qg(i),qg(i+1),k+1)) for k in range(4)) for e in range(3) for i in range(6000))
def qso(m: Real, d: Real) -> Real:
    return 2*m/sqrt(pi)*boys(0,m**2*d)
qJ = sum(qq(el(a),t)*qso(1/sqrt((qw+pz(qv(t)))+(qw+pz(qv(u)))),dis(a,b))*qq(el(b),u) for a in range(15) for t in range(3) for b in range(15) for u in range(3))
lower = show(enuc-qJ/2-70*(1/sqrt(2*pi*qw))-1050*ep()-0.002415-sum(sco(el(a)) for a in range(10))-2*sum(Fil(i,j)*ov(i,j) for i in range(NA) for j in range(NA)))

def uN() -> Nat: ...
def ue(x: Nat) -> Real: ...
def ux(x: Nat, y: Nat) -> Real: ...
def uC(x: Nat, y: Nat) -> Real: ...
uM = uN()
@table(uM)
def ua(p: Nat) -> Real:
    return pz(ue(p))
@table(uM,uM)
def uS(p: Nat, q: Nat) -> Real:
    return exp(-(ua(p)*ua(q)/(ua(p)+ua(q)))*sum((ux(p,k)-ux(q,k))**2 for k in range(3)))*sqrt(pi/(ua(p)+ua(q)))**3
@table(uM,uM,3)
def uX(p: Nat, q: Nat, k: Nat) -> Real:
    return (ua(p)*ux(p,k)+ua(q)*ux(q,k))/(ua(p)+ua(q))
@table(uM,uM)
def ui(p: Nat, q: Nat) -> Real:
    return 1/(ua(p)+ua(q))
def uso(w: Real, d: Real) -> Real:
    return 2*(1/sqrt(w))/sqrt(pi)*boys(0,d/w)
def uT(p: Nat, q: Nat) -> Real:
    return sum(prod(qm_slopes(ua(p),ux(p,m),0,ua(q),ux(q,m),0) if m == k else qm_overlap(ua(p),ux(p,m),0,ua(q),ux(q,m),0) for m in range(3))/2 for k in range(3))
def uH(p: Nat, q: Nat) -> Real:
    return uT(p,q)-sum(nZ(a)*(2*pi/(ua(p)+ua(q))*(exp(-(ua(p)*ua(q)/(ua(p)+ua(q)))*sum((ux(p,k)-ux(q,k))**2 for k in range(3)))*boys(0,(ua(p)+ua(q))*sum((uX(p,q,k)-nX(a,k))**2 for k in range(3))))) for a in range(15))
@table(35,uM)
def uSC(i: Nat, p: Nat) -> Real:
    return sum(uS(p,q)*uC(i,q) for q in range(uM))
@table(35,35)
def uW(i: Nat, j: Nat) -> Real:
    return sum(uC(j,p)*uSC(i,p) for p in range(uM))-sum(uW(k,j)*uW(k,i)/uW(k,k) for k in range(i))
@table(35,uM)
def uU(i: Nat, p: Nat) -> Real:
    return (uC(i,p)-sum(uW(k,i)/sqrt(uW(k,k))*uU(k,p) for k in range(i)))/sqrt(uW(i,i))
@table(uM,uM)
def uP(p: Nat, q: Nat) -> Real:
    return sum(uU(i,p)*uU(i,q) for i in range(35))
@table(uM,uM)
def uQ(p: Nat, q: Nat) -> Real:
    return 4*uP(p,q)
@table(uM,uM)
def um(p: Nat, q: Nat) -> Real:
    return (real(1) if p == q else 2)*uS(p,q)
@table(uM,uM)
def ub(p: Nat, q: Nat) -> Real:
    return 2*(1/sqrt(ui(p,q)))/sqrt(pi)
uer = erf(4.15)
utol = 0.00000000017
ufar = 17.2225
utiny = 0.000000137
def ufu(c: Real, w: Real, d: Real) -> Real:
    return c*uso(w,d) if d < utiny*w else c*(erf(sqrt(d/w))/sqrt(d)) if d < ufar*w else max(c,c*uer)/sqrt(d)
def ud(p: Nat, q: Nat, r: Nat, s: Nat) -> Real:
    return (uX(p,q,0)-uX(r,s,0))**2+(uX(p,q,1)-uX(r,s,1))**2+(uX(p,q,2)-uX(r,s,2))**2
def ug(p: Nat, q: Nat, r: Nat, s: Nat) -> Real:
    c = um(p,q)*um(r,s)*(uQ(p,q)*uP(r,s)-uP(p,s)*uP(q,r)-uP(p,r)*uP(q,s))
    b = abs(c)*ub(p,q)
    return b if b < utol else ufu(c,ui(p,q)+ui(r,s),ud(p,q,r,s))
assert all(0 < uW(i,i) for i in range(35))
@table(uM,uM)
def urow(p: Nat, q: Nat) -> Real:
    return sum(ug(p,q,r,s) for r in range(p) for s in range(r+1))+sum(ug(p,q,p,s) for s in range(p+1))/2 if q <= p else 0
upper = show(enuc+sum((uP(p,q)+uP(p,q))*uH(p,q) for p in range(uM) for q in range(uM))+sum(urow(p,q) for p in range(uM) for q in range(p+1)))

assert -485.1178 <= lower
assert upper < -463.9198
```

The certificate's arrays, by value or by size: dNA = 1863; dNP = 568; fa: 1863; fh: 1863; fl: 1863; el = [0, 1, 0, 1, 0, 1, 0, 1, 0, 1, 2, 2, 2, 2, 2]; fe: 1863; fn: 1863; frH = [0.006, 0.02]; frN = [2400, 720]; frT = [1.0, 0.38417075056806804]; rNC = 1200; rgd: 1201; wex: 24; wco: 3 × 24; rflo = 0.002; ret = 0.0001; oL: 568 × 568; oS = 1.0; et0 = 3e-07; qq: 3 × 3; qv = [0.08333333333333333, 1.1111111111111112, 3.3333333333333335]; ep = 4e-05; qg: 6001; qZ = [7, 6, 1]; omu = 0.8; vd: 8; vb = 0.7360000000000001; vg = [0.0, 0.28800000000000003, 0.7360000000000001, 1.436, 3.736, 12.736, 50.736, 250.736]; frA = [[1.000555291609729, 1.000555291609729, 1.000555291609729], [1.9617329011183353, 2.002408046169313, 4.211790527883153]]; frB: 2 × 3; frC = [[4.4, 4.4, 4.4], [0.3799999999999999, 0.31999999999999995, 0.24]]; rK = [[8, 6, 7, 5, 3, 0], [8, 6, 7, 5, 3, 0], [8, 5, 3, 0, 0, 0]]; rsn: 3 × 6 × 10; rNB = [[12, 9, 7, 5, 3, 0], [12, 9, 7, 5, 3, 0], [8, 5, 3, 0, 0, 0]]; rix: 15 × 5 × 9 × 16; rps: 1863; rC: 3 × 6 × 10 × 16; rG: 3 × 6 × 10 × 1200; rD: 3 × 6 × 10 × 1200; rnu: 3 × 6 × 1200; rla: 3 × 6 × 1200; rbe: 3 × 6 × 16; rbn: 3 × 6 × 16; bN: 15 × 24; bix: 15 × 24 × 260; bps: 15 × 24 × 1863; bL: 15 × 24 × 260 × 260; zb: 2431; zp: 2431; zs = [1687, 744]; zm: 2 × 1687; pb: 5476; pp: 5476; pz2 = [854, 716, 716, 652, 716, 652, 652, 518]; pm: 8 × 854; dNL = 74; lh: 74; lk: 74; lix: 10 × 74; lps: 10 × 1863; psh: 74; pLo: 5476; pHi: 5476; pNS = 20; le: 2 × 6; ln: 2 × 74; sz: 2 × 74 × 74; yan: 16 × 16 × 16 × 16 × 7; yra: 4 × 2 × 400 × 400 × 7; oPs: 37 × 1863; oNF = 37; uN = 160; ue: 160; ux: 160 × 3; uC: 35 × 160.

The calls to `show` printed:

```text
[-485.1176418578204994190141 +/- 1.76e-23]
[-463.9198523816438856560584 +/- 2.07e-23]
```

## Proof

Comments that start with `-->` or `/->` are Lean's own output: what is new in the first goal and its hypotheses before the next tactic, apart from very long entries. In them, … is a subterm that hasn't changed since that goal or hypothesis was last shown.

```lean
-- Left out here: 1318 repetitive declarations (Config, unit, unitOf, …, orbitals_of_gramSchmidt).
section
open QM Real
noncomputable section
namespace Ad
open Set in
theorem int_radial {f : Space → ℝ} (hf : Test f) (c : Space) :
    ∫ y, lap f y / ‖c - y‖ = -(4*π) * f c := …  -- left out, as it's proved elsewhere

theorem cou_test {g u : Space → ℝ} (hg : Rapid g) (hu : Test u) :
    2 * (∫ x, g x * u x) - (∫ x, ∫ y, g x * g y / ‖x - y‖) / (4*π) ≤ ∫ x, gradSq u x := by
  have tl : Test (lap u) := by unfold lap; /-> ⊢ Test fun x => ∑ k, pd (unit k) (pd (unit k) u) x -/ fun_prop
  have h := coulomb_tangent_le hg (g := fun x => -lap u x) (by fun_prop)
  --> h : (2 * ∫ (x : Space) (y : Space), g x * -lap u y / ‖x - y‖) - ∫ (x : Space) (y : Space), -lap u x * -lap u y / ‖x - y‖ ≤ ∫ (x : Space) (y : Space), g x * g y / ‖x - y‖
  have e (f : Space → ℝ) : ∫ x, ∫ y, f x * -lap u y / ‖x - y‖ = 4*π * ∫ x, f x * u x := by
    simp only [mul_div_assoc, integral_const_mul, neg_div, integral_neg, int_radial hu]
    --> ⊢ ∫ (x : Space), f x * -(-(4 * π) * u x) = 4 * π * ∫ (x : Space), f x * u x
    rw [← integral_const_mul]; congr 1; ext; /-> x✝ : Space  ⊢ f x✝ * -(-(4 * π) * u x✝) = 4 * π * (f x✝ * u x✝) -/ ring
  have : ∫ x, -lap u x * u x = ∫ x, gradSq u x := by
    simp only [neg_mul, integral_neg, lap, gradSq, Finset.sum_mul, sq]
    --> ⊢ -∫ (a : Space), ∑ i, pd (unit i) (pd (unit i) u) a * u a = ∫ (x : Space), ∑ x_1, pd (unit x_1) u x * pd (unit x_1) u x
    rw [integral_finsetSum _ (by intros; fun_prop), integral_finsetSum _ (by intros; fun_prop), ← Finset.sum_neg_distrib]
    --> ⊢ ∑ x, -∫ (a : Space), pd (unit x) (pd (unit x) u) a * u a = ∑ i, ∫ (a : Space), pd (unit i) u a * pd (unit i) u a
    exact Finset.sum_congr rfl fun k _ => (by_parts (by fun_prop) (by fun_prop) _).symm
  rw [e, e, this] at h
  --> h : 2 * (4 * π * ∫ (x : Space), g x * u x) - 4 * π * ∫ (x : Space), gradSq u x ≤ …
  rw [sub_le_comm, le_div_iff₀ (by positivity)]; /-> ⊢ ((2 * ∫ (x : Space), g x * u x) - ∫ (x : Space), gradSq u x) * (4 * π) ≤ ∫ (x : Space) (y : Space), g x * g y / ‖x - y‖ -/ linarith

theorem cou_trial {g u : Space → ℝ} (hg : Rapid g) (hu : Trial u) :
    2 * (∫ x, g x * u x) - (∫ x, ∫ y, g x * g y / ‖x - y‖) / (4*π) ≤ ∫ x, gradSq u x := by
  obtain ⟨F, h⟩ := hu.exists_approximates
  --> F : ℕ → Space → ℝ;  h : Approximates F u
  exact le_of_tendsto_of_tendsto' (((h.value.integral_mul (V := g) (by fun_prop)).const_mul 2).sub_const _) h.gradSq.integral fun n => cou_test hg (h.test n)

theorem amgm {n : ℝ} (h : 0 < n) (a b : ℝ) : 0 ≤ n * a^2 + 2*a*b + b^2/n := by
  have : n * a^2 + 2*a*b + b^2/n = (n*a+b)^2/n := by field_simp; ring
  rw [this]; positivity

theorem osc {f : ℝ → ℝ} (hf : ContDiff ℝ 1 f) {a b x : ℝ} (h : a < b) (hx : x ∈ Set.Icc a b) :
    (f x - f a)^2 ≤ (b-a) * ∫ r in a..b, deriv f r ^2 := by
  have c := hf.continuous_deriv le_rfl
  --> c : Continuous (deriv f)
  have h0 := sub_pos.2 h
  --> h0 : 0 < b - a
  obtain ⟨t, ht⟩ : ∃ t, f x - f a = t * (b-a) := ⟨(f x - f a)/(b-a), by field_simp⟩
  have h1 : ∫ r in a..x, (2*t*deriv f r - t^2) ≤ ∫ r in a..x, deriv f r^2 := intervalIntegral.integral_mono_on hx.1 (Continuous.intervalIntegrable (by fun_prop) _ _) (Continuous.intervalIntegrable (by fun_prop) _ _) fun r _ => by nlinarith [sq_nonneg (deriv f r - t)]
  have h2 : ∫ r in a..x, deriv f r^2 ≤ ∫ r in a..b, deriv f r^2 := intervalIntegral.integral_mono_interval le_rfl hx.1 hx.2 (.of_forall fun _ => sq_nonneg _) (Continuous.intervalIntegrable (by fun_prop) _ _)
  rw [intervalIntegral.integral_sub (Continuous.intervalIntegrable (by fun_prop) _ _) (by simp), intervalIntegral.integral_const_mul, intervalIntegral.integral_deriv_eq_sub (fun _ _ => hf.differentiable (by simp) _) (c.intervalIntegrable _ _), intervalIntegral.integral_const, smul_eq_mul, ht] at h1
  --> h1 : 2 * t * (t * (b - a)) - (x - a) * t ^ 2 ≤ ∫ (r : ℝ) in a..x, deriv f r ^ 2
  have : t^2*(b-a) ≤ ∫ r in a..b, deriv f r^2 := by nlinarith [mul_nonneg (sq_nonneg t) (sub_nonneg.2 hx.2)]
  rw [ht]; /-> ⊢ (t * (b - a)) ^ 2 ≤ (b - a) * ∫ (r : ℝ) in a..b, deriv f r ^ 2 -/ nlinarith

theorem cell {f P Q γ : ℝ → ℝ} (hf : ContDiff ℝ 1 f) (cP : Continuous P) (cQ : Continuous Q) (cγ : Continuous γ)
    {a b p q G D H n l : ℝ} (h : a < b) (hn : 0 < n) (hl : 0 < l)
    (hp : 0 ≤ (p - (b-a)^2*(|q|+q^2/n+l))/(b-a))
    (hx : ∀ x ∈ Set.Icc a b, p ≤ P x ∧ q ≤ Q x ∧ (γ x - G)^2 ≤ D ∧ γ x^2 ≤ H) :
    (p - (b-a)^2*(|q|+q^2/n+l))/(b-a) * (f b - f a)^2 + (b-a)*((q-2*n)*f a^2 + 2*G*f a - (D/n+H/l)) ≤
      ∫ x in a..b, P x * deriv f x^2 + Q x * f x^2 + 2*(γ x*f x) := by
  have c := hf.continuous_deriv le_rfl
  --> c : Continuous (deriv f)
  have c0 := hf.continuous
  --> c0 : Continuous f
  have h0 := sub_pos.2 h
  --> h0 : 0 < b - a
  refine le_trans ?_ (intervalIntegral.integral_mono_on (f := fun x => p * deriv f x^2 + ((q-2*n)*f a^2 + 2*G*f a - (D/n+H/l) - (|q|+q^2/n+l)*((b-a) * ∫ r in a..b, deriv f r ^2))) h.le (Continuous.intervalIntegrable (by fun_prop) _ _) (Continuous.intervalIntegrable (by fun_prop) _ _) fun x m => ?_)
  --> ⊢ … ≤ ∫ (u : ℝ) in a..b, p * deriv f u ^ 2 + ((q - 2 * n) * f a ^ 2 + 2 * G * f a - (D / n + H / l) - (|q| + q ^ 2 / n + l) * ((b - a) * ∫ (r : ℝ) in a..b, deriv f r ^ 2))
  · rw [intervalIntegral.integral_add (Continuous.intervalIntegrable (by fun_prop) _ _) intervalIntegrable_const, intervalIntegral.integral_const_mul, intervalIntegral.integral_const, smul_eq_mul]
    --> ⊢ … ≤ (p * ∫ (x : ℝ) in a..b, deriv f x ^ 2) + (b - a) * …
    have := mul_le_mul_of_nonneg_left (osc hf h ⟨h.le, le_rfl⟩) hp
    --> this : (p - (b - a) ^ 2 * (|q| + q ^ 2 / n + l)) / (b - a) * (f b - f a) ^ 2 ≤ (p - (b - a) ^ 2 * (|q| + q ^ 2 / n + l)) / (b - a) * ((b - a) * ∫ (r : ℝ) in a..b, deriv f r ^ 2)
    rw [← mul_assoc, div_mul_cancel₀ _ h0.ne'] at this
    --> this : … ≤ … * ∫ (r : ℝ) in a..b, deriv f r ^ 2
    linarith
  --> x : ℝ;  m : x ∈ Set.Icc a b
  --> ⊢ p * deriv f x ^ 2 + ((q - 2 * n) * f a ^ 2 + 2 * G * f a - (D / n + H / l) - (|q| + q ^ 2 / n + l) * ((b - a) * ∫ (r : ℝ) in a..b, deriv f r ^ 2)) ≤ …
  · obtain ⟨h1, h2, h3, h4⟩ := hx x m
    --> h1 : p ≤ P x;  h2 : q ≤ Q x;  h3 : (γ x - G) ^ 2 ≤ D;  h4 : γ x ^ 2 ≤ H
    have h5 := mul_le_mul_of_nonneg_left (osc hf h m) (show 0 ≤ |q|+q^2/n+l by positivity)
    --> h5 : (|q| + q ^ 2 / n + l) * (f x - f a) ^ 2 ≤ (|q| + q ^ 2 / n + l) * ((b - a) * ∫ (r : ℝ) in a..b, deriv f r ^ 2)
    linear_combination h5 + deriv f x^2 * h1 + f x^2 * h2 + h3 / n + h4 / l + amgm hn (f a) (q*(f x-f a)) + amgm hn (f a) (γ x - G) + amgm hl (f x - f a) (γ x) + (f x - f a)^2 * neg_abs_le q

open Finset
theorem cs_bd (K : ℕ) (t g d : ℕ → ℝ) (h : ∀ k < K, |g k| ≤ d k) :
    (∑ k ∈ range K, t k * g k)^2 ≤ (∑ k ∈ range K, t k^2) * ∑ k ∈ range K, d k^2 :=
  (sum_mul_sq_le_sq_mul_sq _ _ _).trans (mul_le_mul_of_nonneg_left (sum_le_sum fun k hk => sq_le_sq' (abs_le.1 (h k (mem_range.1 hk))).1 (abs_le.1 (h k (mem_range.1 hk))).2) (by positivity))

theorem line_ineq {f P Q : ℝ → ℝ} {g : ℕ → ℝ → ℝ} (hf : Test f) (cP : Continuous P) (cQ : Continuous Q) (cg : ∀ k, Continuous (g k))
    {N K : ℕ} {r p q n l A o : ℕ → ℝ} {G d : ℕ → ℕ → ℝ} {η τ : ℝ} (σ : ℕ → ℕ) (τ1 : τ < 1) (hη : 0 < η) (r0 : 0 < r 0)
    (hA : ∀ c, A c = (p c - (r (c+1)-r c)^2*(|q c|+q c^2/n c+l c))/(r (c+1)-r c))
    (hc : ∀ c < N, r c < r (c+1) ∧ 0 < n c ∧ 0 < l c ∧ 0 ≤ A c)
    (hx : ∀ c < N, ∀ x ∈ Set.Icc (r c) (r (c+1)), p c ≤ P x ∧ q c ≤ Q x ∧ ∀ k < K, |g k x - G k c| ≤ d k c)
    (ho : ∀ x > 0, x ≤ r 0 ∨ r N ≤ x → 0 ≤ P x ∧ η ≤ Q x ∧ ∀ k < K, |g k x| ≤ o k * exp (-x))
    (hτ : τ = (∑ k ∈ range K, o k^2)/η + ∑ c ∈ range N, (r (c+1)-r c) * ((∑ k ∈ range K, d k c^2)/n c + (∑ k ∈ range K, (|G k c|+d k c)^2)/l c))
    (hM : ∀ y : ℕ → ℝ, 0 ≤ ∑ c ∈ range N, (A c * (y (c+1)-y c)^2 + (r (c+1)-r c)*(q c-2*n c)*y c^2) + ∑ k ∈ range K, (if σ k = 0 then 1-τ else -(1/(1-τ))) * (∑ c ∈ range N, (r (c+1)-r c)*G k c*y c)^2) :
    0 ≤ (∫ x in Set.Ioi 0, P x * deriv f x^2 + Q x * f x^2) + ∑ k ∈ range K, (if σ k = 0 then 1 else -1) * (∫ x in Set.Ioi 0, g k x * f x)^2 := by
  have f1 : ContDiff ℝ 1 f := hf.1.of_le (by simp)
  have c1 := f1.continuous_deriv le_rfl
  --> c1 : Continuous (deriv f)
  have c0 := f1.continuous
  --> c0 : Continuous f
  let S k := ∑ c ∈ range N, (r (c+1)-r c)*G k c*f (r c)
  let I k := ∫ x in Set.Ioi 0, g k x * f x
  have ex (k) : ∃ t, (if σ k = 0 then 1-τ else -(1/(1-τ))) * S k^2 + 2*(t*I k) + τ*t^2 ≤ 2*(t*S k) + (if σ k = 0 then 1 else -1) * I k^2 := by
    split_ifs
    --> h✝ : σ k = 0  ⊢ ∃ t, (1 - τ) * S k ^ 2 + 2 * (t * I k) + τ * t ^ 2 ≤ 2 * (t * S k) + 1 * I k ^ 2
    · exact ⟨S k, by linarith [sq_nonneg (S k - I k)]⟩
    --> h✝ : ¬σ k = 0
    --> ⊢ ∃ t, -(1 / (1 - τ)) * S k ^ 2 + 2 * (t * I k) + τ * t ^ 2 ≤ 2 * (t * S k) + -1 * I k ^ 2
    · exact ⟨-I k, by linear_combination amgm (sub_pos.2 τ1) (-I k) (S k)⟩
  choose t ht using ex
  --> t : ℕ → ℝ
  --> ht : ∀ (k : ℕ), (if σ k = 0 then 1 - τ else -(1 / (1 - τ))) * S k ^ 2 + 2 * (t k * I k) + τ * t k ^ 2 ≤ 2 * (t k * S k) + (if σ k = 0 then 1 else -1) * I k ^ 2
  let T := ∑ k ∈ range K, t k^2
  let γ x := ∑ k ∈ range K, t k * g k x
  have cγ : Continuous γ := by fun_prop
  let O := T * (∑ k ∈ range K, o k^2)/η
  let F x := P x * deriv f x^2 + Q x * f x^2 + 2*(γ x*f x)
  have i1 : Integrable fun x => P x * deriv f x^2 + Q x * f x^2 := by
    simp only [sq]
    --> ⊢ Integrable (fun x => P x * (deriv f x * deriv f x) + Q x * (f x * f x)) volume
    exact Continuous.integrable_of_hasCompactSupport (by fun_prop) (hf.2.deriv.mul_left.mul_left.add hf.2.mul_left.mul_left)
  have i2 := (hf.integrable_mul cγ).const_mul 2
  --> i2 : Integrable (fun x => 2 * (γ x * f x)) volume
  have iF : Integrable F := i1.add i2
  have ie : IntegrableOn (fun x => O * exp (-x)) (Set.Ioi 0) := (integrableOn_exp_neg_Ioi 0).const_mul O
  have rN : ∀ c ≤ N, r 0 ≤ r c := by
    intro c; induction c with
    --> ⊢ 0 ≤ N → r 0 ≤ r 0
    | zero => simp
    --> c : ℕ;  ih : c ≤ N → r 0 ≤ r c  ⊢ c + 1 ≤ N → r 0 ≤ r (c + 1)
    | succ c ih => exact fun h => (ih (by omega)).trans (hc c h).1.le
  have a1 : ∫ x in r 0..r N, F x ≤ (∫ x in Set.Ioi 0, F x) + O := by
    have := setIntegral_mono_on (f := (Set.Ioc (r 0) (r N)).indicator F) (g := fun x => F x + O * exp (-x)) (iF.indicator measurableSet_Ioc).integrableOn (iF.integrableOn.add ie) measurableSet_Ioi (fun x (x0 : 0 < x) => by
      --> x : ℝ;  x0 : 0 < x  ⊢ (Set.Ioc (r 0) (r N)).indicator F x ≤ F x + O * rexp (-x)
      by_cases m : x ∈ Set.Ioc (r 0) (r N)
      --> m : x ∈ Set.Ioc (r 0) (r N)
      · rw [Set.indicator_of_mem m]; /-> ⊢ F x ≤ F x + O * rexp (-x) -/ exact le_add_of_nonneg_right (by positivity)
      --> m : x ∉ Set.Ioc (r 0) (r N)
      rw [Set.indicator_of_notMem m]
      --> ⊢ 0 ≤ F x + O * rexp (-x)
      obtain ⟨h1, h2, h3⟩ := ho x x0 (by grind)
      --> h1 : 0 ≤ P x;  h2 : η ≤ Q x;  h3 : ∀ k < K, |g k x| ≤ o k * rexp (-x)
      have h4 := cs_bd K t _ _ h3
      --> h4 : (∑ k ∈ range K, t k * g k x) ^ 2 ≤ (∑ k ∈ range K, t k ^ 2) * ∑ k ∈ range K, (o k * rexp (-x)) ^ 2
      simp only [mul_pow, ← sum_mul] at h4
      --> h4 : (∑ k ∈ range K, t k * g k x) ^ 2 ≤ (∑ k ∈ range K, t k ^ 2) * ((∑ i ∈ range K, o i ^ 2) * rexp (-x) ^ 2)
      have h5 : exp (-x)^2 ≤ exp (-x) := pow_le_of_le_one (exp_pos _).le (by simp [x0.le]) (by simp)
      have h6 := mul_le_mul_of_nonneg_left h5 (show 0 ≤ O by positivity)
      --> h6 : O * rexp (-x) ^ 2 ≤ O * rexp (-x)
      have h7 := amgm hη (f x) (γ x)
      --> h7 : 0 ≤ η * f x ^ 2 + 2 * f x * γ x + γ x ^ 2 / η
      simp only [F, O, T, γ] at h6 h7 ⊢
      --> h6 : ((∑ k ∈ range K, t k ^ 2) * ∑ k ∈ range K, o k ^ 2) / η * rexp (-x) ^ 2 ≤ ((∑ k ∈ range K, t k ^ 2) * ∑ k ∈ range K, o k ^ 2) / η * rexp (-x)
      --> h7 : 0 ≤ η * f x ^ 2 + 2 * f x * ∑ k ∈ range K, t k * g k x + (∑ k ∈ range K, t k * g k x) ^ 2 / η
      --> ⊢ 0 ≤ P x * deriv f x ^ 2 + Q x * f x ^ 2 + 2 * ((∑ k ∈ range K, t k * g k x) * f x) + ((∑ k ∈ range K, t k ^ 2) * ∑ k ∈ range K, o k ^ 2) / η * rexp (-x)
      linear_combination deriv f x^2*h1 + f x^2*h2 + h4/η + h6 + h7)
    --> this : ∫ (x : ℝ) in Set.Ioi 0, (Set.Ioc (r 0) (r N)).indicator F x ≤ ∫ (x : ℝ) in Set.Ioi 0, F x + O * rexp (-x)
    rwa [integral_add iF.integrableOn ie, integral_const_mul, integral_exp_neg_Ioi_zero, mul_one, setIntegral_indicator measurableSet_Ioc, Set.inter_eq_right.2 (show Set.Ioc (r 0) (r N) ⊆ Set.Ioi 0 from fun x h => r0.trans h.1), ← intervalIntegral.integral_of_le (rN N le_rfl)] at this
  rw [← intervalIntegral.sum_integral_adjacent_intervals fun _ _ => iF.intervalIntegrable] at a1
  --> a1 : ∑ k ∈ range N, ∫ (x : ℝ) in r k..r (k + 1), F x ≤ (∫ (x : ℝ) in Set.Ioi 0, F x) + O
  have a2 : ∑ c ∈ range N, ((A c * (f (r (c+1))-f (r c))^2 + (r (c+1)-r c)*(q c-2*n c)*f (r c)^2) + 2 * ((∑ k ∈ range K, t k * G k c) * ((r (c+1)-r c)*f (r c))) - T * ((r (c+1)-r c) * ((∑ k ∈ range K, d k c^2)/n c + (∑ k ∈ range K, (|G k c|+d k c)^2)/l c))) ≤ ∑ c ∈ range N, ∫ x in r c..r (c+1), F x := sum_le_sum fun c m => by
    --> c : ℕ;  m : c ∈ range N
    --> ⊢ A c * (f (r (c + 1)) - f (r c)) ^ 2 + (r (c + 1) - r c) * (q c - 2 * n c) * f (r c) ^ 2 + 2 * ((∑ k ∈ range K, t k * G k c) * ((r (c + 1) - r c) * f (r c))) - T * ((r (c + 1) - r c) * ((∑ k ∈ range K, d k c ^ 2) / n c + (∑ k ∈ range K, (|G k c| + d k c) ^ 2) / l c)) ≤ ∫ (x : ℝ) in r c..r (c + 1), F x
    rw [mem_range] at m
    --> m : c < N
    obtain ⟨h1, h2, h3, h4⟩ := hc c m
    --> h1 : r c < r (c + 1);  h2 : 0 < n c;  h3 : 0 < l c;  h4 : 0 ≤ A c
    refine le_trans (le_of_eq ?_) (cell f1 cP cQ cγ (G := ∑ k ∈ range K, t k * G k c) (D := T * ∑ k ∈ range K, d k c^2) h1 h2 h3 (hA c ▸ h4) fun x mx => ⟨(hx c m x mx).1, (hx c m x mx).2.1, ?_, cs_bd K t _ (fun k => |G k c|+d k c) fun k hk => ?_⟩)
    --> ⊢ … = (p c - (r (c + 1) - r c) ^ 2 * (|q c| + q c ^ 2 / n c + l c)) / (r (c + 1) - r c) * (f (r (c + 1)) - f (r c)) ^ 2 + (r (c + 1) - r c) * ((q c - 2 * n c) * f (r c) ^ 2 + (2 * ∑ k ∈ range K, t k * G k c) * f (r c) - ((T * ∑ k ∈ range K, d k c ^ 2) / n c + ((∑ k ∈ range K, t k ^ 2) * ∑ k ∈ range K, (|G k c| + d k c) ^ 2) / l c))
    · rw [← hA]; simp only [T]; /-> ⊢ … - (∑ k ∈ range K, t k ^ 2) * … = A c * (f (r (c + 1)) - f (r c)) ^ 2 + (r (c + 1) - r c) * (… - (((∑ k ∈ range K, t k ^ 2) * ∑ k ∈ range K, d k c ^ 2) / n c + …)) -/ ring
    --> x : ℝ;  mx : x ∈ Set.Icc (r c) (r (c + 1))
    --> ⊢ (γ x - ∑ k ∈ range K, t k * G k c) ^ 2 ≤ T * ∑ k ∈ range K, d k c ^ 2
    · simpa only [mul_sub, sum_sub_distrib] using cs_bd K t _ _ (hx c m x mx).2.2
    --> x : ℝ;  mx : x ∈ Set.Icc (r c) (r (c + 1));  k : ℕ;  hk : k < K  ⊢ |g k x| ≤ |G k c| + d k c
    · linarith [(hx c m x mx).2.2 k hk, abs_sub_abs_le_abs_sub (g k x) (G k c)]
  have e : ∑ c ∈ range N, ((∑ k ∈ range K, t k * G k c) * ((r (c+1)-r c)*f (r c))) = ∑ k ∈ range K, t k * S k := by
    simp only [sum_mul]; rw [sum_comm]
    --> ⊢ ∑ y ∈ range K, ∑ x ∈ range N, t y * G y x * ((r (x + 1) - r x) * f (r x)) = ∑ k ∈ range K, t k * S k
    refine sum_congr rfl fun k _ => ?_
    --> k : ℕ;  x✝ : k ∈ range K  ⊢ ∑ x ∈ range N, t k * G k x * ((r (x + 1) - r x) * f (r x)) = t k * S k
    exact (sum_congr rfl fun c _ => by ring).trans (mul_sum _ _ (t k)).symm
  rw [sum_sub_distrib, sum_add_distrib, ← mul_sum, ← mul_sum, e] at a2
  --> a2 : ∑ x ∈ range N, (A x * (f (r (x + 1)) - f (r x)) ^ 2 + (r (x + 1) - r x) * (q x - 2 * n x) * f (r x) ^ 2) + 2 * ∑ k ∈ range K, t k * S k - T * ∑ i ∈ range N, (r (i + 1) - r i) * ((∑ k ∈ range K, d k i ^ 2) / n i + (∑ k ∈ range K, (|G k i| + d k i) ^ 2) / l i) ≤ …
  have a3 : ∫ x in Set.Ioi 0, 2*(γ x*f x) = 2 * ∑ k ∈ range K, t k * I k := by
    simp only [γ, sum_mul, mul_assoc, integral_const_mul]
    --> ⊢ 2 * ∫ (a : ℝ) in Set.Ioi 0, ∑ x ∈ range K, t x * (g x a * f a) = 2 * ∑ k ∈ range K, t k * I k
    rw [integral_finsetSum _ fun k _ => ((hf.integrable_mul (cg k)).const_mul _).integrableOn]
    --> ⊢ 2 * ∑ i ∈ range K, ∫ (a : ℝ) in Set.Ioi 0, t i * (g i a * f a) = 2 * ∑ k ∈ range K, t k * I k
    simp only [integral_const_mul, I]
  have a4 : ∫ x in Set.Ioi 0, F x = _ := integral_add i1.integrableOn i2.integrableOn
  --> a4 : ∫ (x : ℝ) in Set.Ioi 0, F x = (∫ (a : ℝ) in Set.Ioi 0, P a * deriv f a ^ 2 + Q a * f a ^ 2) + ∫ (a : ℝ) in Set.Ioi 0, 2 * (γ a * f a)
  have a5 := hM fun c => f (r c)
  --> a5 : 0 ≤ ∑ c ∈ range N, (A c * (f (r (c + 1)) - f (r c)) ^ 2 + (r (c + 1) - r c) * (q c - 2 * n c) * f (r c) ^ 2) + ∑ k ∈ range K, (if σ k = 0 then 1 - τ else -(1 / (1 - τ))) * (∑ c ∈ range N, (r (c + 1) - r c) * G k c * f (r c)) ^ 2
  have a6 := sum_le_sum (s := range K) fun k _ => ht k
  --> a6 : ∑ i ∈ range K, ((if σ i = 0 then 1 - τ else -(1 / (1 - τ))) * S i ^ 2 + 2 * (t i * I i) + τ * t i ^ 2) ≤ ∑ i ∈ range K, (2 * (t i * S i) + (if σ i = 0 then 1 else -1) * I i ^ 2)
  simp only [sum_add_distrib, ← mul_sum] at a6
  --> a6 : ∑ x ∈ range K, (if σ x = 0 then 1 - τ else -(1 / (1 - τ))) * S x ^ 2 + 2 * ∑ i ∈ range K, t i * I i + τ * ∑ i ∈ range K, t i ^ 2 ≤ 2 * ∑ i ∈ range K, t i * S i + ∑ x ∈ range K, (if σ x = 0 then 1 else -1) * I x ^ 2
  simp only [O, S, I, T] at a1 a2 a3 a6
  --> a1 : … ≤ (∫ (x : ℝ) in Set.Ioi 0, F x) + ((∑ k ∈ range K, t k ^ 2) * ∑ k ∈ range K, o k ^ 2) / η
  --> a2 : … + 2 * ∑ x ∈ range K, t x * ∑ c ∈ range N, (r (c + 1) - r c) * G x c * f (r c) - (∑ k ∈ range K, t k ^ 2) * … ≤ …
  --> a3 : ∫ (x : ℝ) in Set.Ioi 0, 2 * (γ x * f x) = 2 * ∑ x ∈ range K, t x * ∫ (x_1 : ℝ) in Set.Ioi 0, g x x_1 * f x_1
  --> a6 : (∑ x ∈ range K, … * (∑ c ∈ range N, (r (c + 1) - r c) * G x c * f (r c)) ^ 2 + 2 * ∑ x ∈ range K, t x * ∫ (x_1 : ℝ) in Set.Ioi 0, g x x_1 * f x_1) + τ * ∑ i ∈ range K, t i ^ 2 ≤ 2 * ∑ x ∈ range K, t x * ∑ c ∈ range N, (r (c + 1) - r c) * G x c * f (r c) + ∑ x ∈ range K, (if σ x = 0 then 1 else -1) * (∫ (x_1 : ℝ) in Set.Ioi 0, g x x_1 * f x_1) ^ 2
  linear_combination a1 + a2 + a3 + a4 + a5 + a6 - (∑ k ∈ range K, t k^2) * hτ
end Ad
end
end

-- Module Lin
section
open QM Real Finset Numerics
noncomputable section
namespace Ad
def Blk (n B : ℕ) (b p sz : ℕ → ℕ) (m : ℕ → ℕ → ℕ) : Prop :=
  (∀ i < n, b i < B ∧ p i < sz (b i) ∧ m (b i) (p i) = i) ∧ ∀ k < B, ∀ t < sz k, m k t < n ∧ b (m k t) = k ∧ p (m k t) = t
section
variable {n B : ℕ} {b p sz : ℕ → ℕ} {m : ℕ → ℕ → ℕ} {A : ℕ → ℕ → ℝ}
theorem Blk.sum (h : Blk n B b p sz m) (f : ℕ → ℝ) : ∑ i ∈ range n, f i = ∑ k ∈ range B, ∑ t ∈ range (sz k), f (m k t) := by
  rw [sum_sigma']
  --> ⊢ ∑ i ∈ range n, f i = ∑ x ∈ (range B).sigma fun k => range (sz k), f (m x.fst x.snd)
  obtain ⟨h1, h2⟩ := h
  --> h1 : ∀ i < n, b i < B ∧ p i < sz (b i) ∧ m (b i) (p i) = i
  --> h2 : ∀ k < B, ∀ t < sz k, m k t < n ∧ b (m k t) = k ∧ p (m k t) = t
  refine sum_nbij' (fun i => ⟨b i, p i⟩) (fun x => m x.1 x.2) ?_ ?_ ?_ ?_ ?_ <;> simp +contextual [Sigma.forall, h1, h2]
theorem Blk.quad (h : Blk n B b p sz m) (z : ∀ i < n, ∀ j < n, b i = b j ∨ A i j = 0) (x : ℕ → ℝ) :
    quad n A x = ∑ k ∈ range B, QM.quad (sz k) (fun t u => A (m k t) (m k u)) fun t => x (m k t) := by
  rw [QM.quad, h.sum]
  --> ⊢ ∑ k ∈ range B, ∑ t ∈ range (sz k), ∑ j ∈ range n, x (m k t) * A (m k t) j * x j = …
  refine sum_congr rfl fun k hk => sum_congr rfl fun t ht => ?_
  --> k : ℕ;  hk : k ∈ range B;  t : ℕ;  ht : t ∈ range (sz k)
  --> ⊢ … = ∑ j ∈ range (sz k), (fun t => x (m k t)) t * (fun t u => A (m k t) (m k u)) t j * (fun t => x (m k t)) j
  rw [h.sum, sum_eq_single_of_mem k hk]
  --> ⊢ ∀ b ∈ range B, b ≠ k → ∑ t_1 ∈ range (sz b), x (m k t) * A (m k t) (m b t_1) * x (m b t_1) = 0
  refine fun l hl ne => sum_eq_zero fun u hu => ?_
  --> l : ℕ;  hl : l ∈ range B;  ne : l ≠ k;  u : ℕ;  hu : u ∈ range (sz l)
  --> ⊢ x (m k t) * A (m k t) (m l u) * x (m l u) = 0
  have a := h.2 k (mem_range.1 hk) t (mem_range.1 ht)
  --> a : m k t < n ∧ b (m k t) = k ∧ p (m k t) = t
  have c := h.2 l (mem_range.1 hl) u (mem_range.1 hu)
  --> c : m l u < n ∧ b (m l u) = l ∧ p (m l u) = u
  simp [(z _ a.1 _ c.1).resolve_left (by omega)]
theorem Blk.psd (h : Blk n B b p sz m) (z : ∀ i < n, ∀ j < n, b i = b j ∨ A i j = 0) (H : ∀ k < B, psd (sz k) fun t u => A (m k t) (m k u)) : Numerics.psd n A := fun x =>
  (sum_nonneg fun k hk => H k (mem_range.1 hk) _).trans_eq (h.quad z x).symm
theorem quad_cg {x y : ℕ → ℝ} (h : ∀ i < n, x i = y i) : quad n A x = quad n A y :=
  sum_congr rfl fun i hi => sum_congr rfl fun j hj => by rw [h i (mem_range.1 hi), h j (mem_range.1 hj)]
theorem Blk.proj (h : Blk n B b p sz m) (z : ∀ i < n, ∀ j < n, b i = b j ∨ A i j = 0) {y : ℕ → ℝ} {T : ℝ}
    (H : ∀ c : ℕ → ℝ, 2 * ∑ i ∈ range n, c i * y i - QM.quad n A c ≤ T) (c : ℕ → ℕ → ℝ) :
    ∑ k ∈ range B, (2 * ∑ t ∈ range (sz k), c k t * y (m k t) - QM.quad (sz k) (fun t u => A (m k t) (m k u)) (c k)) ≤ T := by
  refine le_trans (le_of_eq ?_) (H fun i => c (b i) (p i))
  --> ⊢ … = 2 * ∑ i ∈ range n, c (b i) (p i) * y i - QM.quad n A fun i => c (b i) (p i)
  rw [h.quad z, h.sum, mul_sum, ← sum_sub_distrib]
  --> ⊢ … = ∑ x ∈ range B, (2 * ∑ t ∈ range (sz x), c (b (m x t)) (p (m x t)) * y (m x t) - QM.quad (sz x) (fun t u => A (m x t) (m x u)) fun t => c (b (m x t)) (p (m x t)))
  refine sum_congr rfl fun k hk => ?_
  --> k : ℕ;  hk : k ∈ range B
  --> ⊢ … - … = 2 * ∑ t ∈ range (sz k), c (b (m k t)) (p (m k t)) * y (m k t) - QM.quad (sz k) (fun t u => A (m k t) (m k u)) fun t => c (b (m k t)) (p (m k t))
  have e := h.2 k (mem_range.1 hk)
  --> e : ∀ t < sz k, m k t < n ∧ b (m k t) = k ∧ p (m k t) = t
  exact congrArg₂ _ (congrArg _ (sum_congr rfl fun t ht => by simp [e t (mem_range.1 ht)])) (quad_cg fun t ht => by simp [e t ht])
end
theorem qconj (n m : ℕ) (A C : ℕ → ℕ → ℝ) (x : ℕ → ℝ) : quad n A (fun i => ∑ a ∈ range m, x a * C a i) =
    quad m (fun a b => ∑ i ∈ range n, C a i * ∑ j ∈ range n, C b j * A i j) x := by
  rw [quad_conj]; refine quad_congr (fun a _ b _ => ?_) x
  simp only [mul_sum]; exact sum_congr rfl fun _ _ => sum_congr rfl fun _ _ => by ring
theorem dswap (n m : ℕ) (C : ℕ → ℕ → ℝ) (x y : ℕ → ℝ) : ∑ i ∈ range n, (∑ a ∈ range m, x a * C a i) * y i = ∑ a ∈ range m, x a * ∑ i ∈ range n, C a i * y i := by
  simp only [sum_mul, mul_sum, mul_assoc]; /-> ⊢ ∑ x_1 ∈ range n, ∑ x_2 ∈ range m, x x_2 * (C x_2 x_1 * y x_1) = ∑ x_1 ∈ range m, ∑ i ∈ range n, x x_1 * (C x_1 i * y i) -/ exact sum_comm
theorem quad_dot (n : ℕ) (A : ℕ → ℕ → ℝ) (x : ℕ → ℝ) : quad n A x = ∑ i ∈ range n, (∑ a ∈ range n, x a * A a i) * x i := by
  simp only [sum_mul]; exact sum_comm
theorem quad_gram (n K : ℕ) (L : ℕ → ℕ → ℝ) (y : ℕ → ℝ) : quad n (fun i j => ∑ k ∈ range K, L k i * L k j) y = ∑ k ∈ range K, (∑ i ∈ range n, L k i * y i)^2 := by
  simp only [quad_sum, quad_outer, sq]
theorem riesz {n : ℕ} {G M : ℕ → ℕ → ℝ} {d e : ℝ} (he : 0 < e)
    (h : psd n fun a b => d * G a b + ∑ i ∈ range n, G a i * ∑ j ∈ range n, G b j * M i j - if a = b then e else 0) (y : ℕ → ℝ) :
    ∃ c : ℕ → ℝ, 0 ≤ d * (2 * ∑ i ∈ range n, c i * y i - quad n G c) + quad n M y := by
  have k (c y : ℕ → ℝ) (hy : ∀ i < n, ∑ a ∈ range n, c a * G a i = y i) : e * ∑ i ∈ range n, c i^2 ≤ d * (2 * ∑ i ∈ range n, c i * y i - quad n G c) + quad n M y ∧ quad n G c = ∑ i ∈ range n, c i * y i := by
    have := quad_le h c
    --> this : quad n (fun i j => if i = j then e else 0) c ≤ quad n (fun i j => d * G i j + ∑ i_1 ∈ range n, G i i_1 * ∑ j_1 ∈ range n, G j j_1 * M i_1 j_1) c
    rw [quad_diagonal, quad_add, quad_mul, ← qconj, quad_cg hy, ← mul_sum] at this
    --> this : e * ∑ i ∈ range n, c i ^ 2 ≤ d * quad n G c + quad n M y
    have e : quad n G c = ∑ i ∈ range n, c i * y i := by rw [quad_dot]; /-> ⊢ ∑ i ∈ range n, (∑ a ∈ range n, c a * G a i) * c i = ∑ i ∈ range n, c i * y i -/ exact sum_congr rfl fun i hi => by rw [hy i (mem_range.1 hi), mul_comm]
    --> ⊢ e✝ * ∑ i ∈ range n, c i ^ 2 ≤ … ∧ …
    exact ⟨by rw [← e]; linarith, e⟩
  let L := (Matrix.of fun i j : Fin n => G i j).vecMulLinear
  let E (v : Fin n → ℝ) (i : ℕ) := if h : i < n then v ⟨i, h⟩ else 0
  have hL (v i) (h : i < n) : ∑ a ∈ range n, E v a * G a i = L v ⟨i, h⟩ := by simp [Finset.sum_range, E, L, Matrix.vecMul, dotProduct]
  obtain ⟨v, hv⟩ := LinearMap.surjective_of_injective (f := L) ((injective_iff_map_eq_zero L).2 fun v hv => by
    --> v : Fin n → ℝ;  hv : L v = 0  ⊢ v = 0
    obtain ⟨a, b⟩ := k (E v) 0 fun i h => by rw [hL v i h, hv]; /-> i : ℕ;  h : i < n  ⊢ 0 ⟨i, h⟩ = 0 i -/ rfl
    --> a : e * ∑ i ∈ range n, E v i ^ 2 ≤ d * (2 * ∑ i ∈ range n, E v i * 0 i - quad n G (E v)) + quad n M 0
    --> b : quad n G (E v) = ∑ i ∈ range n, E v i * 0 i
    rw [b] at a
    --> a : e * ∑ i ∈ range n, E v i ^ 2 ≤ d * (2 * ∑ i ∈ range n, E v i * 0 i - ∑ i ∈ range n, E v i * 0 i) + quad n M 0
    have : ∑ i, v i^2 ≤ 0 := nonpos_of_mul_nonpos_right (by simpa [quad, Finset.sum_range, E] using a) he
    ext i; simpa using (single_le_sum (fun i _ => sq_nonneg (v i)) (mem_univ i)).trans this) fun i => y i
  --> v : Fin n → ℝ;  hv : L v = fun i => y ↑i
  exact ⟨E v, le_trans (by positivity) (k (E v) y fun i h => by rw [hL v i h, hv]).1⟩
theorem scat1 {N n : ℕ} {ix p : ℕ → ℕ} (h : ∀ t < n, ix t < N ∧ p (ix t) = t) (f : ℕ → ℝ) (z : ∀ i, ¬(p i < n ∧ ix (p i) = i) → f i = 0) : ∑ i ∈ range N, f i = ∑ t ∈ range n, f (ix t) :=
  (sum_of_injOn ix (fun a ha b hb e => by rw [← (h a (by simpa using ha)).2, e, (h b (by simpa using hb)).2]) (fun a ha => by simpa using (h a (by simpa using ha)).1) (fun i _ hi => z i fun e => hi ⟨p i, by simpa using e⟩) fun _ _ => rfl).symm
theorem scat {N n : ℕ} {ix p : ℕ → ℕ} (h : ∀ t < n, ix t < N ∧ p (ix t) = t) (B : ℕ → ℕ → ℝ) (y z : ℕ → ℕ → ℝ) :
    ∑ i ∈ range N, ∑ j ∈ range N, (if (p i < n ∧ ix (p i) = i) ∧ (p j < n ∧ ix (p j) = j) then B (p i) (p j) else 0) * y i j = ∑ t ∈ range n, ∑ u ∈ range n, B t u * y (ix t) (ix u) := by
  rw [scat1 h _ fun i hi => by simp [hi]]
  --> ⊢ ∑ t ∈ range n, ∑ j ∈ range N, (if (p (ix t) < n ∧ ix (p (ix t)) = ix t) ∧ p j < n ∧ ix (p j) = j then B (p (ix t)) (p j) else 0) * y (ix t) j = …
  refine sum_congr rfl fun t ht => ?_
  --> t : ℕ;  ht : t ∈ range n
  --> ⊢ ∑ j ∈ range N, (if (p (ix t) < n ∧ ix (p (ix t)) = ix t) ∧ p j < n ∧ ix (p j) = j then B (p (ix t)) (p j) else 0) * y (ix t) j = ∑ u ∈ range n, B t u * y (ix t) (ix u)
  rw [scat1 h _ fun i hi => by simp [hi]]
  --> ⊢ ∑ t_1 ∈ range n, (if … ∧ p (ix t_1) < n ∧ ix (p (ix t_1)) = ix t_1 then B (p (ix t)) (p (ix t_1)) else 0) * y (ix t) (ix t_1) = …
  exact sum_congr rfl fun u hu => by simp_all
theorem quad_pair (n : ℕ) (A : ℕ → ℕ → ℝ) (y : ℕ → ℝ) : quad n A y = ∑ i ∈ range n, ∑ j ∈ range n, A i j * (y i * y j) :=
  sum_congr rfl fun _ _ => sum_congr rfl fun _ _ => by ring
theorem scatq {N n : ℕ} {ix p : ℕ → ℕ} (h : ∀ t < n, ix t < N ∧ p (ix t) = t) (B : ℕ → ℕ → ℝ) (y : ℕ → ℝ) :
    quad N (fun i j => if (p i < n ∧ ix (p i) = i) ∧ (p j < n ∧ ix (p j) = j) then B (p i) (p j) else 0) y = quad n B fun t => y (ix t) := by
  simp only [quad_pair]; /-> ⊢ ∑ i ∈ range N, ∑ j ∈ range N, (if … then B (p i) (p j) else 0) * (y i * y j) = ∑ i ∈ range n, ∑ j ∈ range n, B i j * (y (ix i) * y (ix j)) -/ exact scat h B _ 0
theorem quad_blk (n m : ℕ) (A B C : ℕ → ℕ → ℝ) (z : ℕ → ℝ) :
    quad (n+m) (fun i j => if i < n then (if j < n then A i j else B (j-n) i) else (if j < n then B (i-n) j else C (i-n) (j-n))) z =
    quad n A z + 2 * ∑ i ∈ range n, (∑ a ∈ range m, z (n+a) * B a i) * z i + quad m C fun a => z (n+a) := by
  simp only [quad, sum_range_add, sum_add_distrib, sum_mul, two_mul]
  rw [sum_comm (s := range m) (t := range n)]
  simp only [Finset.sum_range, Fin.is_lt, if_true, Nat.add_sub_cancel_left, Nat.not_lt.2 (Nat.le_add_right n _), if_false]
  --> ⊢ ∑ x, ∑ x_1, z ↑x * A ↑x ↑x_1 * z ↑x_1 + ∑ x, ∑ x_1, z (n + ↑x_1) * B ↑x_1 ↑x * z ↑x + (∑ x, ∑ x_1, z ↑x * B ↑x_1 ↑x * z (n + ↑x_1) + ∑ i, ∑ i_1, z (n + ↑i) * C ↑i ↑i_1 * z (n + ↑i_1)) = ∑ x, ∑ x_1, z ↑x * A ↑x ↑x_1 * z ↑x_1 + (∑ i, ∑ i_1, z (n + ↑i_1) * B ↑i_1 ↑i * z ↑i + ∑ i, ∑ i_1, z (n + ↑i_1) * B ↑i_1 ↑i * z ↑i) + ∑ i, ∑ i_1, z (n + ↑i) * C ↑i ↑i_1 * z (n + ↑i_1)
  have (i a : ℕ) : z i * B a i * z (n+a) = z (n+a) * B a i * z i := by ring
  simp only [this]; /-> ⊢ … + (∑ x, ∑ x_1, z (n + ↑x_1) * B ↑x_1 ↑x * z ↑x + …) = … -/ ring
theorem quad_lin (n : ℕ) (A : ℕ → ℕ → ℝ) (x y : ℕ → ℝ) (a b : ℝ) : quad n A (fun i => a * x i + b * y i) = a^2 * quad n A x + b^2 * quad n A y + a*b*∑ i ∈ range n, ∑ j ∈ range n, x i * (A i j + A j i) * y j := by
  have : ∑ i ∈ range n, ∑ j ∈ range n, x i * (A i j + A j i) * y j = ∑ i ∈ range n, ∑ j ∈ range n, (x i * A i j * y j + x j * A i j * y i) := by
    simp only [mul_add, add_mul, sum_add_distrib]; /-> ⊢ ∑ x_1 ∈ range n, ∑ x_2 ∈ range n, x x_1 * A x_1 x_2 * y x_2 + ∑ x_1 ∈ range n, ∑ x_2 ∈ range n, x x_1 * A x_2 x_1 * y x_2 = ∑ x_1 ∈ range n, ∑ x_2 ∈ range n, x x_1 * A x_1 x_2 * y x_2 + ∑ x_1 ∈ range n, ∑ x_2 ∈ range n, x x_2 * A x_1 x_2 * y x_1 -/ exact congrArg _ sum_comm
  rw [this]; simp only [quad, mul_sum, ← sum_add_distrib]
  --> ⊢ ∑ x_1 ∈ range n, ∑ x_2 ∈ range n, (a * x x_1 + b * y x_1) * A x_1 x_2 * (a * x x_2 + b * y x_2) = ∑ x_1 ∈ range n, ∑ x_2 ∈ range n, (a ^ 2 * (x x_1 * A x_1 x_2 * x x_2) + b ^ 2 * (y x_1 * A x_1 x_2 * y x_2) + a * b * (x x_1 * A x_1 x_2 * y x_2 + x x_2 * A x_1 x_2 * y x_1))
  exact sum_congr rfl fun _ _ => sum_congr rfl fun _ _ => by ring
section
variable {V : Type*} [AddCommGroup V] [Module ℝ V] {D : V → Prop} {Q : V → V → ℝ}
theorem f_mem (h : IsSubspace D) (n : ℕ) (c : ℕ → ℝ) {u : ℕ → V} (hu : ∀ i, D (u i)) : D (∑ i ∈ range n, c i • u i) := by
  induction n with
  --> ⊢ D (∑ i ∈ range 0, c i • u i)
  | zero => simpa using h.zero
  --> ih : D (∑ i ∈ range n, c i • u i)  ⊢ D (∑ i ∈ range (n + 1), c i • u i)
  | succ n ih => rw [sum_range_succ_comm]; /-> ⊢ D (c n • u n + ∑ x ∈ range n, c x • u x) -/ exact h.closed _ _ _ (hu n) ih
theorem f_sum (h : IsForm D Q) (n : ℕ) (c : ℕ → ℝ) {u : ℕ → V} (hu : ∀ i, D (u i)) {f : V} (hf : D f) : Q (∑ i ∈ range n, c i • u i) f = ∑ i ∈ range n, c i * Q (u i) f := by
  rw [h.symm _ _ (f_mem h.1 n c hu) hf]
  --> ⊢ Q f (∑ i ∈ range n, c i • u i) = ∑ i ∈ range n, c i * Q (u i) f
  induction n with
  --> ⊢ Q f (∑ i ∈ range 0, c i • u i) = ∑ i ∈ range 0, c i * Q (u i) f
  | zero => simpa using h.linear f hf 1 0 0 h.zero h.zero
  --> ih : Q f (∑ i ∈ range n, c i • u i) = ∑ i ∈ range n, c i * Q (u i) f
  --> ⊢ Q f (∑ i ∈ range (n + 1), c i • u i) = ∑ i ∈ range (n + 1), c i * Q (u i) f
  | succ n ih => rw [sum_range_succ_comm, h.linear f hf _ _ _ (hu n) (f_mem h.1 n c hu), ih, sum_range_succ_comm, h.symm _ _ hf (hu n)]
theorem f_two (h : IsForm D Q) (t : ℝ) {f g : V} (hf : D f) (hg : D g) : Q (t • f + g) (t • f + g) = t^2 * Q f f + 2*t*Q f g + Q g g := by
  have m := h.closed t f g hf hg
  --> m : D (t • f + g)
  rw [h.linear _ m t f g hf hg, h.symm _ _ m hf, h.symm _ _ m hg, h.linear _ hf t f g hf hg, h.linear _ hg t f g hf hg, h.symm _ _ hg hf]; /-> ⊢ t * (t * Q f f + Q f g) + (t * Q f g + Q g g) = t ^ 2 * Q f f + 2 * t * Q f g + Q g g -/ ring
end
theorem erf_mono : Monotone Numerics.erf := by
  have : Numerics.erf = (softCoulomb · 1) := by ext; simp [softCoulomb_eq_erf]
  rw [this]; exact softCoulomb_mono 1
theorem erf_le (x : ℝ) : Numerics.erf x ≤ 1 := by simpa [softCoulomb_eq_erf] using softCoulomb_le x one_pos
end Ad
end
end

-- Module Fn
section
open QM Real Finset Numerics
noncomputable section
namespace Ad
def Rn (a : ℕ) : Space := !₂[nX a 0, nX a 1, nX a 2]
theorem nuc_eq : nuclei = nucleiOf 15 nZ nX := rfl
theorem Rn_k (a : ℕ) (k : Fin 3) : Rn a k = nX a k := by fin_cases k <;> rfl
theorem nsq (x : Space) : ‖x‖^2 = x 0^2 + x 1^2 + x 2^2 := by rw [EuclideanSpace.real_norm_sq_eq, Fin.sum_univ_three]
theorem s3 (f : ℕ → ℝ) : ∑ k ∈ range 3, f k = f 0 + f 1 + f 2 := by simp [sum_range_succ]
theorem dis_eq (a b : ℕ) : dis a b = ‖Rn a - Rn b‖^2 := by simp [dis, nsq, s3, Rn]
theorem pz_pos (x : ℝ) : 0 < pz x := lt_max_of_lt_right (by norm_num)
theorem ex_pos (i : ℕ) : 0 < ex i := pz_pos _
def orb (c b : ℝ) (h : ℕ) (C x : Space) : ℝ := ∑ t ∈ range (hnt h), c * hco h t * gto (pz b) C (fun k => hmo h t k) x
def af (i : ℕ) : Space → ℝ := orb (fn i) (fe i) (fh i) (Rn (fa i))
theorem af_eq (i : ℕ) : af i = fun x => ∑ t ∈ range (hnt (fh i)), fc i t * gto (ex i) (Rn (fa i)) (fun k => hmo (fh i) t k) x := rfl
@[fun_prop] theorem trial_orb (c b h C) : Trial (orb c b h C) := by
  unfold orb; have := pz_pos b; /-> this : 0 < pz b  ⊢ Trial fun x => ∑ t ∈ range (hnt h), c * hco h t * gto (pz b) C (fun k => hmo h t ↑k) x -/ fun_prop (disch := assumption)
@[fun_prop] theorem trial_af (i) : Trial (af i) := trial_orb _ _ _ _
@[fun_prop] theorem rapid_af (i) : Rapid (af i) := (trial_af i).rapid
@[fun_prop] theorem weight_af (i) : Weight (af i) := by have := trial_af i; generalize af i = f at *; /-> f : Space → ℝ;  this : Trial f  ⊢ Weight f -/ fun_prop
theorem sym_tab {f T : ℕ → ℕ → ℝ} (s : ∀ i j, f i j = f j i) (h : ∀ i j, j ≤ i → T i j = f i j) (i j : ℕ) : T (max i j) (min i j) = f i j := by
  rw [h _ _ min_le_max]; rcases le_total i j with h | h <;> simp [h, s i j]
theorem harm_eq (l m : ℕ) (hl : l < 5) (hm : m < 2*l+1) (x : Space) :
    solidHarmonic l ((m:ℤ)-l) x = ∑ t ∈ range (hnt (l*l+m)), hco (l*l+m) t * ∏ k : Fin 3, x k ^ hmo (l*l+m) t k := by
  simp only [hco, mul_assoc, ← mul_sum, solidHarmonic, nsq, Fin.prod_univ_three]
  generalize x 0 = a; generalize x 1 = b; generalize x 2 = c
  --> a b c : ℝ  ⊢ (long)
  refine congrArg₂ _ (congrArg _ ?_) ?_
  --> ⊢ (2 * ↑l + 1) * ↑(l - (↑m - ↑l).natAbs).factorial / ((if ↑m - ↑l = 0 then 4 else 2) * (π * ↑(l + (↑m - ↑l).natAbs).factorial)) = hsq (l * l + m)
  · interval_cases l <;> interval_cases m <;> simp only [hsq, Nat.reduceMul, Nat.reduceAdd, Nat.reduceEqDiff, ↓reduceIte] <;> norm_num [Nat.factorial, mul_assoc]
  --> ⊢ legendreFactor (↑m - ↑l).natAbs c (a ^ 2 + b ^ 2 + c ^ 2) (l - (↑m - ↑l).natAbs) * ((if 0 ≤ ↑m - ↑l then 1 else -Complex.I) * (↑a + ↑b * Complex.I) ^ (↑m - ↑l).natAbs).re = ∑ i ∈ range (hnt (l * l + m)), hqq (l * l + m) i * (a ^ hmo (l * l + m) i ↑0 * (b ^ hmo (l * l + m) i ↑1 * c ^ hmo (l * l + m) i ↑2))
  · interval_cases l <;> interval_cases m <;> simp only [hnt, hqq, hmo, Nat.reduceMul, Nat.reduceAdd, Nat.reduceEqDiff, ↓reduceIte] <;> simp [legendreFactor, sum_range_succ, prod_range_succ, pow_succ, -mul_eq_mul_left_iff, -mul_eq_mul_right_iff] <;> ring
theorem orb_eq (l m : ℕ) (hl : l < 5) (hm : m < 2*l+1) (c b : ℝ) (C x : Space) :
    orb c b (l*l+m) C x = c * exp (-pz b * ‖x-C‖^2) * solidHarmonic l ((m:ℤ)-l) (x-C) := by
  rw [harm_eq l m hl hm, mul_sum]; /-> ⊢ orb c b (l * l + m) C x = ∑ i ∈ range (hnt (l * l + m)), c * rexp (-pz b * ‖x - C‖ ^ 2) * (hco (l * l + m) i * ∏ k, (x - C).ofLp k ^ hmo (l * l + m) i ↑k) -/ exact sum_congr rfl fun t _ => by simp only [gto, PiLp.sub_apply]; /-> t : ℕ;  x✝ : t ∈ range (hnt (l * l + m))  ⊢ c * hco (l * l + m) t * ((∏ x_1, (x.ofLp x_1 - C.ofLp x_1) ^ hmo (l * l + m) t ↑x_1) * rexp (-pz b * ‖x - C‖ ^ 2)) = c * rexp (-pz b * ‖x - C‖ ^ 2) * (hco (l * l + m) t * ∏ k, (x.ofLp k - C.ofLp k) ^ hmo (l * l + m) t ↑k) -/ ring
theorem xx_eq (h u v : ℝ) (i j : ℕ) : xx h u v i j = qm_expansion i j 0 h u v := by
  have e : qm_expansion 0 0 0 h u v = 1 := by rw [qm_expansion]; /-> ⊢ (if 0 + 0 < 0 then 0 else if 0 > 0 then (if 0 = 0 then 0 else h * qm_expansion (0 - 1) 0 (0 - 1) h u v) + u * qm_expansion (0 - 1) 0 0 h u v + ↑(0 + 1) * qm_expansion (0 - 1) 0 (0 + 1) h u v else if 0 > 0 then (if 0 = 0 then 0 else h * qm_expansion 0 (0 - 1) (0 - 1) h u v) + v * qm_expansion 0 (0 - 1) 0 h u v + ↑(0 + 1) * qm_expansion 0 (0 - 1) (0 + 1) h u v else 1) = 1 -/ simp
  unfold xx; split_ifs
  --> h✝ : i + j = 0  ⊢ 1 = qm_expansion i j 0 h u v
  · obtain ⟨rfl, rfl⟩ : i = 0 ∧ j = 0 := by omega
    --> ⊢ 1 = qm_expansion 0 0 0 h u v
    exact e.symm
  --> h✝² : ¬i + j = 0;  h✝¹ : i + j = 1;  h✝ : i = 1  ⊢ u = qm_expansion i j 0 h u v
  · obtain ⟨rfl, rfl⟩ : i = 1 ∧ j = 0 := by omega
    --> ⊢ u = qm_expansion 1 0 0 h u v
    rw [qm_expansion]; /-> ⊢ u = if 1 + 0 < 0 then 0 else if 1 > 0 then (if 0 = 0 then 0 else h * qm_expansion (1 - 1) 0 (0 - 1) h u v) + u * qm_expansion (1 - 1) 0 0 h u v + ↑(0 + 1) * qm_expansion (1 - 1) 0 (0 + 1) h u v else if 0 > 0 then (if 0 = 0 then 0 else h * qm_expansion 1 (0 - 1) (0 - 1) h u v) + v * qm_expansion 1 (0 - 1) 0 h u v + ↑(0 + 1) * qm_expansion 1 (0 - 1) (0 + 1) h u v else 1 -/ simp [e, Gaussian.expansion_eq_zero]
  --> h✝² : ¬i + j = 0;  h✝¹ : i + j = 1;  h✝ : ¬i = 1  ⊢ v = qm_expansion i j 0 h u v
  · obtain ⟨rfl, rfl⟩ : i = 0 ∧ j = 1 := by omega
    --> ⊢ v = qm_expansion 0 1 0 h u v
    rw [qm_expansion]; /-> ⊢ v = if 0 + 1 < 0 then 0 else if 0 > 0 then (if 0 = 0 then 0 else h * qm_expansion (0 - 1) 1 (0 - 1) h u v) + u * qm_expansion (0 - 1) 1 0 h u v + ↑(0 + 1) * qm_expansion (0 - 1) 1 (0 + 1) h u v else if 1 > 0 then (if 0 = 0 then 0 else h * qm_expansion 0 (1 - 1) (0 - 1) h u v) + v * qm_expansion 0 (1 - 1) 0 h u v + ↑(0 + 1) * qm_expansion 0 (1 - 1) (0 + 1) h u v else 1 -/ simp [e, Gaussian.expansion_eq_zero]
  --> h✝¹ : ¬i + j = 0;  h✝ : ¬i + j = 1  ⊢ qm_expansion i j 0 h u v = qm_expansion i j 0 h u v
  · rfl
theorem int3 {a b c : ℝ} (h : 0 < a+b+c) (A B C : Space) (l m) : Integrable fun x => exp (-c*‖x-C‖^2) * (gto a A l x * gto b B m x) := …  -- left out, as it's proved elsewhere
theorem wss {X : Type*} [MeasureSpace X] (w : X → ℝ) (f g : ℕ → X → ℝ) (c d : ℕ → ℝ) (s t : Finset ℕ) (h : ∀ i j, Integrable fun x => w x * (f i x * g j x)) :
    (Integrable fun x => w x * ((∑ i ∈ s, c i * f i x) * ∑ j ∈ t, d j * g j x)) ∧
    ∫ x, w x * ((∑ i ∈ s, c i * f i x) * ∑ j ∈ t, d j * g j x) = ∑ i ∈ s, ∑ j ∈ t, c i * d j * ∫ x, w x * (f i x * g j x) := by
  have e (x) : w x * ((∑ i ∈ s, c i * f i x) * ∑ j ∈ t, d j * g j x) = ∑ i ∈ s ×ˢ t, c i.1 * d i.2 * (w x * (f i.1 x * g i.2 x)) := by
    rw [sum_mul_sum, ← sum_product', mul_sum]; /-> ⊢ ∑ i ∈ s ×ˢ t, w x * (c i.1 * f i.1 x * (d i.2 * g i.2 x)) = … -/ exact sum_congr rfl fun _ _ => by ring
  simp only [e]
  --> ⊢ Integrable (fun x => ∑ i ∈ s ×ˢ t, c i.1 * d i.2 * (w x * (f i.1 x * g i.2 x))) volume ∧ ∫ (x : X), ∑ i ∈ s ×ˢ t, c i.1 * d i.2 * (w x * (f i.1 x * g i.2 x)) = …
  refine ⟨integrable_finsetSum _ fun _ _ => (h _ _).const_mul _, ?_⟩
  --> ⊢ ∫ (x : X), ∑ i ∈ s ×ˢ t, c i.1 * d i.2 * (w x * (f i.1 x * g i.2 x)) = ∑ i ∈ s, ∑ j ∈ t, c i * d j * ∫ (x : X), w x * (f i x * g j x)
  rw [integral_finsetSum _ fun _ _ => (h _ _).const_mul _, sum_product]; /-> ⊢ ∑ x ∈ s, ∑ y ∈ t, ∫ (a : X), c (x, y).1 * d (x, y).2 * (w a * (f (x, y).1 a * g (x, y).2 a)) = … -/ simp only [integral_const_mul]
theorem tri_eq (i j a : ℕ) (c : ℝ) (h : 0 < ex i + ex j + c) : (Integrable fun x => exp (-c*‖x-Rn a‖^2) * (af i x * af j x)) ∧
    ∫ x, exp (-c*‖x-Rn a‖^2) * (af i x * af j x) = tri i j c a := by
  simp only [af_eq]
  refine (wss _ _ _ _ _ _ _ fun t u => int3 h _ _ _ _ _).imp id fun e => e.trans ?_
  --> ⊢ ∑ i_1 ∈ range (hnt (fh i)), ∑ j_1 ∈ range (hnt (fh j)), fc i i_1 * fc j j_1 * ∫ (x : Space), rexp (-c * ‖x - Rn a‖ ^ 2) * (gto (ex i) (Rn (fa i)) (fun k => hmo (fh i) i_1 ↑k) x * gto (ex j) (Rn (fa j)) (fun k => hmo (fh j) j_1 ↑k) x) = tri i j c a
  simp only [tri, mul_sum, xx_eq, Finset.prod_range]
  refine sum_congr rfl fun t _ => sum_congr rfl fun u _ => ?_
  --> t : ℕ;  x✝¹ : t ∈ range (hnt (fh i));  u : ℕ;  x✝ : u ∈ range (hnt (fh j))  ⊢ (long)
  have e (x) : exp (-c*‖x-Rn a‖^2) = gto c (Rn a) 0 x := by simp [gto]
  simp only [e, gto_triple h, qm_triple, Pi.zero_apply, zero_add, sum_range_one, prod_mul_distrib, ← exp_sum, Rn_k, prod_const]
  rw [mul_left_comm]; congr 2
  --> ⊢ rexp (∑ x, -(ex i * ex j * (nX (fa i) ↑x - nX (fa j) ↑x) ^ 2 + ex i * c * (nX (fa i) ↑x - nX a ↑x) ^ 2 + ex j * c * (nX (fa j) ↑x - nX a ↑x) ^ 2) / (ex i + ex j + c)) = rexp (-(ex i * ex j * dis (fa i) (fa j) + c * (ex i * dis (fa i) a + ex j * dis (fa j) a)) * (1 / (ex i + ex j + c)))
  · congr 1; simp [Fin.sum_univ_three, dis, s3]; ring
  --> ⊢ √(π / (ex i + ex j + c)) ^ #univ = √(π * (1 / (ex i + ex j + c))) ^ 3
  · simp [div_eq_mul_inv]
  · simp [div_eq_mul_inv]
theorem ov_eq (i j : ℕ) : ov i j = ∫ x, af i x * af j x :=
  sym_tab (T := ovT) (f := fun i j => ∫ x, af i x * af j x) (by simp [mul_comm]) (fun i j h => by
    --> ⊢ ovT i j = ∫ (x : Space), af i x * af j x
    simpa [ovT, h] using (tri_eq i j 0 0 (by linarith [ex_pos i, ex_pos j])).2.symm) i j
def TK := form₁ fun _ => 0
theorem fTK : IsForm Trial TK := (isL2Form_form₁ (by fun_prop)).toIsForm
theorem TK_self (u) : TK u u = (∫ x, gradSq u x)/2 := by simp [TK, form₁, gradSq, ← sum_div, integral_div, sq]
theorem ki_eq (i j : ℕ) : ki i j = TK (af i) (af j) :=
  sym_tab (T := kiT) (f := fun i j => TK (af i) (af j)) (fun i j => fTK.symm _ _ (trial_af i) (trial_af j)) (fun i j h => by
    --> ⊢ kiT i j = TK (af i) (af j)
    rw [kiT, if_pos h, af_eq, af_eq, TK, form₁_sum_sum (by fun_prop) _ _ _ _ (fun _ _ => trial_gto (ex_pos _)) (fun _ _ => trial_gto (ex_pos _))]
    refine sum_congr rfl fun t _ => sum_congr rfl fun u _ => ?_
    --> t : ℕ;  x✝¹ : t ∈ range (hnt (fh i));  u : ℕ;  x✝ : u ∈ range (hnt (fh j))
    --> ⊢ (fc i t * ∑ k ∈ range 3, (∏ m ∈ range 3, if m = k then qm_slopes (ex i) (nX (fa i) m) (hmo (fh i) t m) (ex j) (nX (fa j) m) (hmo (fh j) u m) else qm_overlap (ex i) (nX (fa i) m) (hmo (fh i) t m) (ex j) (nX (fa j) m) (hmo (fh j) u m)) / 2) * fc j u = fc i t * form₁ (fun x => 0) (gto (ex i) (Rn (fa i)) fun k => hmo (fh i) t ↑k) (gto (ex j) (Rn (fa j)) fun k => hmo (fh j) u ↑k) * fc j u
    rw [form₁_eq (by fun_prop) (trial_gto (ex_pos _)) (trial_gto (ex_pos _))]
    --> ⊢ … = fc i t * (∑ k, (∫ (x : Space), pd (unit k) … x * pd (unit k) … x) / 2 + ∫ (x : Space), 0 * (gto (ex i) (Rn (fa i)) (fun k => hmo (fh i) t ↑k) x * gto (ex j) (Rn (fa j)) (fun k => hmo (fh j) u ↑k) x)) * fc j u
    simp only [gto_slopes (add_pos (ex_pos i) (ex_pos j)), Finset.sum_range, Finset.prod_range, Rn_k, Fin.val_inj]; simp) i j
def LL (n : ℕ) (a f : ℕ → ℝ) := ∑ i ∈ range n, a i * f i
theorem LLc (a b : ℕ → ℝ) (n m : ℕ) (f : ℕ → ℕ → ℝ) : LL n a (fun i => LL m b (f i)) = LL m b fun j => LL n a fun i => f i j := by
  simp only [LL, mul_sum]; rw [sum_comm]; /-> ⊢ ∑ y ∈ range m, ∑ x ∈ range n, a x * (b y * f x y) = ∑ x ∈ range m, ∑ i ∈ range n, b x * (a i * f i x) -/ simp only [mul_left_comm]
theorem LLm (a b F : ℕ → ℝ) (n m : ℕ) (c : ℕ → ℕ → ℝ) (h : ∀ t i, t < i → c t i = 0) :
    (LL (n+1) a fun t => LL (m+1) b fun s => LL (t+s+1) (c (t+s)) F) = LL (n+m+1) (fun i => LL (n+1) a fun t => LL (m+1) b fun s => c (t+s) i) F := by
  have e (t s) (h1 : t ∈ range (n+1)) (h2 : s ∈ range (m+1)) : LL (t+s+1) (c (t+s)) F = LL (n+m+1) F (c (t+s)) := by
    simp only [LL, mul_comm (F _)]
    --> ⊢ ∑ i ∈ range (t + s + 1), c (t + s) i * F i = ∑ x ∈ range (n + m + 1), c (t + s) x * F x
    exact sum_subset (by grind) fun i _ hi => by rw [h _ _ (by grind), zero_mul]
  trans LL (n+1) a fun t => LL (m+1) b fun s => LL (n+m+1) F (c (t+s))
  --> ⊢ … = LL (n + 1) a fun t => LL (m + 1) b fun s => LL (n + m + 1) F (c (t + s))
  · exact sum_congr rfl fun t h1 => congrArg _ (sum_congr rfl fun s h2 => congrArg _ (e t s h1 h2))
  --> ⊢ (LL (n + 1) a fun t => LL (m + 1) b fun s => LL (n + m + 1) F (c (t + s))) = …
  simp only [LLc b F, LLc a F]
  --> ⊢ (LL (n + m + 1) F fun j => LL (n + 1) a fun i => LL (m + 1) b fun i_1 => c (i + i_1) j) = LL (n + m + 1) (fun j => LL (n + 1) a fun i => LL (m + 1) b fun i_1 => c (i + i_1) j) F
  exact sum_congr rfl fun _ _ => mul_comm _ _
theorem LL9 (a1 a2 a3 b1 b2 b3 F : ℕ → ℝ) (n1 n2 n3 m1 m2 m3 : ℕ) (c1 c2 c3 : ℕ → ℕ → ℝ) (h1 : ∀ t i, t < i → c1 t i = 0) (h2 : ∀ t i, t < i → c2 t i = 0) (h3 : ∀ t i, t < i → c3 t i = 0) :
    (LL (n1+1) a1 fun t => LL (n2+1) a2 fun u => LL (n3+1) a3 fun v => LL (m1+1) b1 fun t' => LL (m2+1) b2 fun u' => LL (m3+1) b3 fun v' => LL (t+t'+1) (c1 (t+t')) fun i => LL (u+u'+1) (c2 (u+u')) fun j => LL (v+v'+1) (c3 (v+v')) fun k => F (i+j+k)) =
    LL (n1+m1+1) (fun i => LL (n1+1) a1 fun t => LL (m1+1) b1 fun s => c1 (t+s) i) fun i => LL (n2+m2+1) (fun i => LL (n2+1) a2 fun t => LL (m2+1) b2 fun s => c2 (t+s) i) fun j => LL (n3+m3+1) (fun i => LL (n3+1) a3 fun t => LL (m3+1) b3 fun s => c3 (t+s) i) fun k => F (i+j+k) := by
  simp only [← LLm _ _ _ _ _ _ h1, ← LLm _ _ _ _ _ _ h2, ← LLm _ _ _ _ _ _ h3]
  --> ⊢ … = LL (n1 + 1) a1 fun t => LL (m1 + 1) b1 fun s => LL (t + s + 1) (c1 (t + s)) fun i => LL (n2 + 1) a2 fun t => LL (m2 + 1) b2 fun s => LL (t + s + 1) (c2 (t + s)) fun j => LL (n3 + 1) a3 fun t => LL (m3 + 1) b3 fun s => LL (t + s + 1) (c3 (t + s)) fun k => F (i + j + k)
  simp only [LLc a3 b1, LLc a2 b1, LLc a3 b2, LLc b3 (c1 _), LLc a3 (c1 _), LLc b2 (c1 _), LLc a2 (c1 _), LLc b3 (c2 _), LLc a3 (c2 _)]
theorem LLs (n : ℕ) (a f : ℕ → ℝ) (c : ℝ) : c * LL n a f = LL n a fun i => c * f i := by simp only [LL, mul_sum, mul_left_comm]
theorem LLd (n : ℕ) (a b f : ℕ → ℝ) : LL n (fun i => a i * b i) f = LL n a fun i => b i * f i := by simp only [LL, mul_assoc]
theorem cou_eq (i j : ℕ) : cou i j = ∫ x, ∫ y, af i x * af j y / ‖x-y‖ := by
  simp only [af_eq]
  --> ⊢ cou i j = ∫ (x : Space) (y : Space), ((∑ t ∈ range (hnt (fh i)), fc i t * gto (ex i) (Rn (fa i)) (fun k => hmo (fh i) t ↑k) x) * ∑ t ∈ range (hnt (fh j)), fc j t * gto (ex j) (Rn (fa j)) (fun k => hmo (fh j) t ↑k) y) / ‖x - y‖
  rw [repulsion_sum_sum _ _ _ _ (fun _ _ => rapid_gto (ex_pos _)) (fun _ _ => rapid_gto (ex_pos _))]
  --> ⊢ cou i j = ∑ i_1 ∈ range (hnt (fh i)), fc i i_1 * ∑ j_1 ∈ range (hnt (fh j)), fc j j_1 * ∫ (x : Space) (y : Space), gto (ex i) (Rn (fa i)) (fun k => hmo (fh i) i_1 ↑k) x * gto (ex j) (Rn (fa j)) (fun k => hmo (fh j) j_1 ↑k) y / ‖x - y‖
  have bd (n L : ℕ) (x : ℝ) : (if n ≤ L then qm_boys_down n (L-n) x (exp (-x)) (boys L x) else boys n x) = boys n x := by split_ifs with h; /-> h : n ≤ L  ⊢ qm_boys_down n (L - n) x (rexp (-x)) (boys L x) = boys n x -/ exacts [boys_down h x, rfl]
  simp only [cou, bd]
  refine sum_congr rfl fun t _ => congrArg _ (sum_congr rfl fun u _ => congrArg _ ?_)
  --> t : ℕ;  x✝¹ : t ∈ range (hnt (fh i));  u : ℕ;  x✝ : u ∈ range (hnt (fh j))  ⊢ (long)
  have h := gto_repulsion (a := ex i) (b := 0) (c := ex j) (d := 0) (A := Rn (fa i)) (B := Rn (fa i)) (C := Rn (fa j)) (D := Rn (fa j)) (l := fun k => hmo (fh i) t k) (m := 0) (n := fun k => hmo (fh j) u k) (o := 0) (by simpa using ex_pos i) (by simpa using ex_pos j)
  have e1 (A x) : gto 0 A 0 x = 1 := by simp [gto]
  have e2 (i A) : productCentre (ex i) A 0 A = A := by ext; /-> x✝¹ : t ∈ range (hnt (fh i✝¹));  i✝ : Fin 3  ⊢ (productCentre (ex i) A 0 A).ofLp i✝ = A.ofLp i✝ -/ simp [productCentre, (ex_pos i).ne']
  have e3 (i A n t) : qm_product (ex i) A n 0 A 0 t = he i n t := by simp [qm_product, he]
  simp only [e1, e2, mul_one, add_zero] at h
  rw [h]; congr 1
  have z (k t n) (h : t < n) : gco (fa i) (fa j) k t n = 0 := by rw [gco, qm_gauss_coefficient, if_pos (.inl h)]
  refine (LL9 (he i (hmo (fh i) t 0)) (he i (hmo (fh i) t 1)) (he i (hmo (fh i) t 2)) (hes j (hmo (fh j) u 0)) (hes j (hmo (fh j) u 1)) (hes j (hmo (fh j) u 2)) (fun n => (-2*(ex i*ex j/(ex i+ex j)))^n * boys n (ex i*ex j/(ex i+ex j)*dis (fa i) (fa j))) (hmo (fh i) t 0) (hmo (fh i) t 1) (hmo (fh i) t 2) (hmo (fh j) u 0) (hmo (fh j) u 1) (hmo (fh j) u 2) _ _ _ (z 0) (z 1) (z 2)).symm.trans ?_
  simp only [hermiteSum, hermiteCoulomb_eq_sum, Pi.zero_apply, e3, add_zero, zero_add, ← nsq, ← dis_eq]
  refine sum_congr rfl fun _ _ => congrArg _ (sum_congr rfl fun _ _ => congrArg _ (sum_congr rfl fun _ _ => congrArg _ ?_))
  --> x✝⁴ : x✝⁵ ∈ range (hmo (fh i) t ↑0 + 1);  x✝² : x✝³ ∈ range (hmo (fh i) t ↑1 + 1)
  --> x✝ : x✝¹ ∈ range (hmo (fh i) t ↑2 + 1)  ⊢ (long)
  refine sum_congr rfl fun a _ => ?_
  --> x✝⁵ : x✝⁶ ∈ range (hmo (fh i) t ↑0 + 1);  x✝³ : x✝⁴ ∈ range (hmo (fh i) t ↑1 + 1)
  --> x✝¹ : x✝² ∈ range (hmo (fh i) t ↑2 + 1);  a : ℕ;  x✝ : a ∈ range (hmo (fh j) u ↑0 + 1)  ⊢ (long)
  rw [hes, mul_assoc]; refine congrArg _ ?_; rw [LLs]
  refine sum_congr rfl fun b _ => ?_
  --> x✝⁶ : x✝⁷ ∈ range (hmo (fh i) t ↑0 + 1);  x✝⁴ : x✝⁵ ∈ range (hmo (fh i) t ↑1 + 1)
  --> x✝² : x✝³ ∈ range (hmo (fh i) t ↑2 + 1);  b : ℕ;  x✝ : b ∈ range (hmo (fh j) u ↑1 + 1)  ⊢ (long)
  rw [hes, mul_assoc]; refine congrArg _ ?_; simp only []; rw [LLs, LLs]
  refine sum_congr rfl fun c _ => ?_
  --> x✝⁷ : x✝⁸ ∈ range (hmo (fh i) t ↑0 + 1);  x✝⁵ : x✝⁶ ∈ range (hmo (fh i) t ↑1 + 1)
  --> x✝³ : x✝⁴ ∈ range (hmo (fh i) t ↑2 + 1);  c : ℕ;  x✝ : c ∈ range (hmo (fh j) u ↑2 + 1)  ⊢ (long)
  rw [hes, mul_assoc]; refine congrArg _ ?_
  have (x : ℝ) : (-1)^c*((-1)^b*((-1)^a*x)) = (-1)^(a+b+c)*x := by ring
  exact this _
theorem co_eq (i j : ℕ) : co i j = ∫ x, ∫ y, af i x * af j y / ‖x-y‖ :=
  sym_tab (T := coT) (posKernel_coulomb rapid_af).symm (fun i j h => by rw [coT, if_pos h, cou_eq]) i j
end Ad
end
end

-- Module Fer
def Fer.Facts : Prop :=
  (∀ «s» : ℕ, «s» < (2 : ℕ) → (∀ «i» : ℕ, «i» < ((Numerics.«frN» «s») + (1 : ℕ)) → (∀ «j» : ℕ, «j» < ((Numerics.«frN» «s») + (1 : ℕ)) → ((∑ «a» ∈ Finset.range ((10 : ℕ) + ((5 : ℕ) * «s»)), (Numerics.«fer» «s» «a» ((Numerics.«frd» «s» (0 : ℕ) «i» «a») + (Numerics.«frd» «s» (1 : ℕ) «j» «a»)))) ≤ (Numerics.«frT» «s»))))) ∧
  True
section
open QM Real Finset Numerics
noncomputable section
namespace Ad
theorem fer_pos (s a x) : 0 < fer s a x := by unfold fer; have := pz_pos (frA s (el a)); /-> this : 0 < pz (frA s (el a))  ⊢ 0 < 1 / (pz (frA s (el a)) + |frB s (el a)| * rexp (pz (frC s (el a)) * x)) -/ positivity
theorem fer_anti (s a) {x y : ℝ} (h : x ≤ y) : fer s a y ≤ fer s a x := by
  unfold fer; have := pz_pos (frA s (el a)); have := pz_pos (frC s (el a)); /-> this✝ : 0 < pz (frA s (el a));  this : 0 < pz (frC s (el a))  ⊢ 1 / (pz (frA s (el a)) + |frB s (el a)| * rexp (pz (frC s (el a)) * y)) ≤ 1 / (pz (frA s (el a)) + |frB s (el a)| * rexp (pz (frC s (el a)) * x)) -/ gcongr
@[fun_prop] theorem fer_cont (s a) : Continuous (fer s a) := by
  have := pz_pos (frA s (el a)); unfold fer; /-> this : 0 < pz (frA s (el a))  ⊢ Continuous fun x => 1 / (pz (frA s (el a)) + |frB s (el a)| * rexp (pz (frC s (el a)) * x)) -/ fun_prop (disch := intros; /-> x✝ : ℝ  ⊢ pz (frA s (el a)) + |frB s (el a)| * rexp (pz (frC s (el a)) * x✝) ≠ 0 -/ positivity)
theorem fer_sum (h : Fer.Facts) (s) (hs : s < 2) (x : Space) : ∑ a ∈ range (10+5*s), fer s a (‖x - Rn a‖^2) ≤ frT s := by
  have m (y : ℝ) (n : ℕ) : ∃ i < n+1, (i = 0 ∨ frg s i ≤ y) ∧ (i = n ∨ y ≤ frg s (i+1)) := by
    induction n with
    --> ⊢ ∃ i < 0 + 1, (i = 0 ∨ frg s i ≤ y) ∧ (i = 0 ∨ y ≤ frg s (i + 1))
    | zero => simp
    | succ n ih =>
      --> ih : ∃ i < n + 1, (i = 0 ∨ frg s i ≤ y) ∧ (i = n ∨ y ≤ frg s (i + 1))
      --> ⊢ ∃ i < n + 1 + 1, (i = 0 ∨ frg s i ≤ y) ∧ (i = n + 1 ∨ y ≤ frg s (i + 1))
      obtain ⟨i, h⟩ := ih
      --> i : ℕ;  h : i < n + 1 ∧ (i = 0 ∨ frg s i ≤ y) ∧ (i = n ∨ y ≤ frg s (i + 1))
      by_cases c : frg s (n+1) ≤ y
      --> c : frg s (n + 1) ≤ y
      · exact ⟨n+1, by grind⟩
      --> c : ¬frg s (n + 1) ≤ y
      · exact ⟨i, by grind⟩
  have k (k : ℕ) (y : ℝ) : ∃ i < frN s+1, ∀ a, frd s k i a ≤ (y - nX a k)^2 := by
    obtain ⟨i, hi, h1, h2⟩ := m y (frN s)
    --> i : ℕ;  hi : i < frN s + 1;  h1 : i = 0 ∨ frg s i ≤ y;  h2 : i = frN s ∨ y ≤ frg s (i + 1)
    refine ⟨i, hi, fun a => ?_⟩
    --> a : ℕ
    rw [frd, ← sq_abs (y - _)]
    --> ⊢ max 0 (max (if i = 0 then 0 else frg s i - nX a k) (if i = frN s then 0 else nX a k - frg s (i + 1))) ^ 2 ≤ |y - nX a k| ^ 2
    refine pow_le_pow_left₀ (by simp) ?_ 2
    --> ⊢ … ≤ |y - nX a k|
    grind
  obtain ⟨i, hi, h1⟩ := k 0 (x 0)
  --> i : ℕ;  hi : i < frN s + 1;  h1 : ∀ (a : ℕ), frd s 0 i a ≤ (x.ofLp 0 - nX a 0) ^ 2
  obtain ⟨j, hj, h2⟩ := k 1 (x 1)
  --> j : ℕ;  hj : j < frN s + 1;  h2 : ∀ (a : ℕ), frd s 1 j a ≤ (x.ofLp 1 - nX a 1) ^ 2
  refine le_trans (sum_le_sum fun a _ => fer_anti _ _ ?_) (h.1 s hs i hi j hj)
  --> a : ℕ;  x✝ : a ∈ range (10 + 5 * s)  ⊢ frd s 0 i a + frd s 1 j a ≤ ‖x - Rn a‖ ^ 2
  rw [nsq]; /-> ⊢ frd s 0 i a + frd s 1 j a ≤ (x - Rn a).ofLp 0 ^ 2 + (x - Rn a).ofLp 1 ^ 2 + (x - Rn a).ofLp 2 ^ 2 -/ exact le_add_of_le_of_nonneg (add_le_add (h1 a) (h2 a)) (sq_nonneg _)
end Ad
end
end

-- Module Rad
def Rad.Facts : Prop :=
  (((0 : ℝ) < (Numerics.«ret»)) ∧ (((0 : ℝ) < (Numerics.«rgd» (0 : ℕ))) ∧ (((0 : ℝ) < (Numerics.«rgd» Numerics.«NC»)) ∧ (∀ «c» : ℕ, «c» < Numerics.«NC» → ((0 : ℝ) < (Numerics.«rgd» «c»)))))) ∧
  ((∀ «e» : ℕ, «e» < (3 : ℕ) → (((Numerics.«rK» «e» (5 : ℕ)) = (0 : ℕ)) ∧ ((∑ «j» … (the rest restates the numerics in Lean)
section
open QM Real Finset Numerics
noncomputable section
namespace Ad
theorem tl_le (m : ℕ) {b x : ℝ} (r0 : 0 < rgd 0) (rN : 0 < rgd NC) (b0 : 0 ≤ b) (h : (m:ℝ)+1 ≤ b*rgd NC) (x0 : 0 < x) (o : x ≤ rgd 0 ∨ rgd NC ≤ x) : x^m * exp (-b*x^2) ≤ rtl m b * exp (-x) := by
  rw [rtl, add_mul]
  --> ⊢ x ^ m * rexp (-b * x ^ 2) ≤ rgd 0 ^ m * rexp (rgd 0) * rexp (-x) + rexp ((↑m + 1 - b * rgd NC) * rgd NC) * rexp (-x)
  rcases o with o | o
  --> o : x ≤ rgd 0
  · refine le_add_of_le_of_nonneg ?_ (by positivity)
    --> ⊢ x ^ m * rexp (-b * x ^ 2) ≤ rgd 0 ^ m * rexp (rgd 0) * rexp (-x)
    rw [mul_assoc, ← exp_add]; gcongr; /-> ⊢ -b * x ^ 2 ≤ rgd 0 + -x -/ nlinarith [mul_nonneg b0 (sq_nonneg x)]
  --> o : rgd NC ≤ x
  · refine le_add_of_nonneg_of_le (by positivity) ?_
    --> ⊢ x ^ m * rexp (-b * x ^ 2) ≤ rexp ((↑m + 1 - b * rgd NC) * rgd NC) * rexp (-x)
    calc _ ≤ exp x^m * exp (-b*x^2) := by gcongr; /-> ⊢ x ≤ rexp x -/ linarith [add_one_le_exp x]
    _ ≤ _ := by
      rw [← exp_nat_mul, ← exp_add, ← exp_add, exp_le_exp]
      --> ⊢ ↑m * x + -b * x ^ 2 ≤ (↑m + 1 - b * rgd NC) * rgd NC + -x
      nlinarith [mul_nonneg (sub_nonneg.2 h) (sub_nonneg.2 o), mul_nonneg (mul_nonneg b0 x0.le) (sub_nonneg.2 o)]
theorem rtm_le (m : ℕ) {b x y x' y' : ℝ} (b0 : 0 ≤ b) (h : 0 ≤ x) (h1 : x ≤ x') (h2 : 0 ≤ y') (h3 : y' ≤ y) : rtm m b x y ≤ rtm m b x' y' := by
  have := h.trans h1
  --> this : 0 ≤ x'
  simp only [rtm, neg_mul]; /-> ⊢ x ^ m * rexp (-(b * y ^ 2)) ≤ x' ^ m * rexp (-(b * y' ^ 2)) -/ gcongr
theorem quad_gramw (n K : ℕ) (w : ℕ → ℝ) (L : ℕ → ℕ → ℝ) (y : ℕ → ℝ) : quad n (fun i j => ∑ k ∈ range K, w k * (L k i * L k j)) y = ∑ k ∈ range K, w k * (∑ i ∈ range n, L k i * y i)^2 := by
  simp only [quad_sum, quad_mul, quad_outer, sq]
def rg (e l k : ℕ) (x : ℝ) := ∑ t ∈ range (rNB e l), rcf e l k t * (x^(l+2) * exp (-pz (rbe e l t)*x^2))
theorem kw_pos (e x) : 0 ≤ kw e x := by unfold kw; have := pz_pos (frA 1 e); /-> this : 0 < pz (frA 1 e)  ⊢ 0 ≤ 1 / (pz (frA 1 e) + |frB 1 e| * rexp (pz (frC 1 e) * x ^ 2)) + |rflo| -/ positivity
@[fun_prop] theorem kw_cont (e) : Continuous (kw e) := by
  have := pz_pos (frA 1 e); unfold kw; /-> this : 0 < pz (frA 1 e)  ⊢ Continuous fun x => 1 / (pz (frA 1 e) + |frB 1 e| * rexp (pz (frC 1 e) * x ^ 2)) + |rflo| -/ fun_prop (disch := intros; /-> x✝ : ℝ  ⊢ pz (frA 1 e) + |frB 1 e| * rexp (pz (frC 1 e) * x✝ ^ 2) ≠ 0 -/ positivity)
@[fun_prop] theorem Wr_cont (e) : Continuous (Wr e) := by unfold Wr; /-> ⊢ Continuous fun x => ∑ j ∈ range 24, wc e j * rexp (-wb j * x ^ 2) -/ fun_prop
theorem Wr_pos (e x) : 0 ≤ Wr e x := by unfold Wr wc; /-> ⊢ 0 ≤ ∑ j ∈ range 24, |wco e j| * rexp (-wb j * x ^ 2) -/ positivity
theorem Wr_anti (e) {x y : ℝ} (h : 0 ≤ x) (h2 : x ≤ y) : Wr e y ≤ Wr e x := by simp only [Wr, wc, wb, neg_mul]; /-> ⊢ ∑ j ∈ range 24, |wco e j| * rexp (-(|wex j| * y ^ 2)) ≤ ∑ j ∈ range 24, |wco e j| * rexp (-(|wex j| * x ^ 2)) -/ gcongr
theorem chan (H : Rad.Facts) {e l : ℕ} (he : e < 3) (hl : l < 6) {f : ℝ → ℝ} (hf : Test f) :
    0 ≤ radialEnergy (kw e) (fun r => ret/r^2 - Wr e r) l f + ∑ k ∈ range (rK e l), rsi e l k * (∫ x in Set.Ioi 0, rg e l k x * f x)^2 := by
  obtain ⟨⟨e0, r0, rN, rc⟩, ⟨h1, h2⟩, h3, h4, h5, h6, -, -, h9, -⟩ := H
  --> e0 : 0 < ret;  r0 : 0 < rgd 0;  rN : 0 < rgd NC;  rc : ∀ c < NC, 0 < rgd c
  --> h1 : ∀ e < 3, rK e 5 = 0 ∧ ∑ j ∈ range 24, wc e j * rtl 2 (wb j) ≤ ret / 2
  --> h2 : ∀ j < 24, 3 ≤ wb j * rgd NC
  --> h3 : ∀ e < 3, ∀ l < 6, ∀ t < rNB e l, ↑(l + 2) + 1 ≤ pz (rbe e l t) * rgd NC
  --> h4 : ∀ e < 3, ∀ l < 6, ∀ c < NC, rgd c < rgd (c + 1) ∧ 0 < rnu e l c ∧ 0 < rla e l c ∧ 0 ≤ rA e l c
  --> h5 : ∀ e < 3, ∀ l < 6, ∀ c < NC, ∀ k < rK e l, ∀ s < 24, rer e l c k (rsg c s) (rsg c (s + 1)) ≤ rD e l k c
  --> h6 : ∀ e < 3, ∀ l < 6, psd (NC + 1) fun i j => ((if i = j then rdg e l i else 0) + if j = i + 1 then -2 * rA e l i else 0) + ∑ k ∈ range (rK e l), rsw e l k * (rv e l k i * rv e l k j)
  --> h9 : ∀ e < 3, ∀ l < 6, rta e l < 1
  refine (line_ineq (P := fun x => kw e x*x^2/2) (Q := fun x => kw e x*(l*(l+1)/2)+ret-x^2*Wr e x) (g := rg e l) hf (by fun_prop) (by fun_prop) (fun k => by unfold rg; fun_prop) (N := NC) (K := rK e l) (r := rgd) (p := rp e) (q := rq e l) (n := rnu e l) (l := rla e l) (A := rA e l) (o := fun k => ∑ t ∈ range (rNB e l), |rcf e l k t| * rtl (l+2) (pz (rbe e l t))) (G := rG e l) (d := rD e l) (τ := rta e l) (rsn e l) (h9 e he l hl) (half_pos e0) r0 (fun _ => rfl) (h4 e he l hl) ?_ ?_ rfl ?_).trans_eq ?_
  --> ⊢ ∀ c < NC, ∀ x ∈ Set.Icc (rgd c) (rgd (c + 1)), rp e c ≤ kw e x * x ^ 2 / 2 ∧ rq e l c ≤ kw e x * (↑l * (↑l + 1) / 2) + ret - x ^ 2 * Wr e x ∧ ∀ k < rK e l, |rg e l k x - rG e l k c| ≤ rD e l k c
  · rintro c hc x ⟨a, b⟩
    --> c : ℕ;  hc : c < NC;  x : ℝ;  a : rgd c ≤ x;  b : x ≤ rgd (c + 1)
    have c0 := rc c hc
    --> c0 : 0 < rgd c
    have x0 := c0.trans_le a
    --> x0 : 0 < x
    have k1 : kw e (rgd (c+1)) ≤ kw e x := by unfold kw; have := pz_pos (frA 1 e); have := pz_pos (frC 1 e); /-> this✝ : 0 < pz (frA 1 e);  this : 0 < pz (frC 1 e)  ⊢ 1 / (pz (frA 1 e) + |frB 1 e| * rexp (pz (frC 1 e) * rgd (c + 1) ^ 2)) + |rflo| ≤ 1 / (pz (frA 1 e) + |frB 1 e| * rexp (pz (frC 1 e) * x ^ 2)) + |rflo| -/ gcongr
    have := kw_pos e x; have := Wr_pos e x; have := Wr_anti e c0.le a
    --> this✝¹ : 0 ≤ kw e x;  this✝ : 0 ≤ Wr e x;  this : Wr e x ≤ Wr e (rgd c)
    refine ⟨by unfold rp; gcongr, by unfold rq; gcongr, fun k hk => ?_⟩
    --> k : ℕ;  hk : k < rK e l
    obtain ⟨s, hs, u, v⟩ := exists_mesh_cell (rsg c) (m := 24) (x := x) (by simp) (by simpa [rsg, rh] using ⟨a, b⟩)
    --> s : ℕ;  hs : s < 24;  u : rsg c s ≤ x;  v : x ≤ rsg c (s + 1)
    have s0 : 0 ≤ rsg c s := by have : 0 ≤ rh c := sub_nonneg.2 (a.trans b); unfold rsg; /-> ⊢ 0 ≤ rgd c + rh c * ↑s / 24 -/ positivity
    refine le_trans ?_ (h5 e he l hl c hc k hk s hs)
    --> ⊢ |rg e l k x - rG e l k c| ≤ rer e l c k (rsg c s) (rsg c (s + 1))
    simp only [rer]; rw [add_comm]
    --> ⊢ |rg e l k x - rG e l k c| ≤ ∑ x ∈ range (rNB e l), |rcf e l k x| * ((rtm (l + 2) (pz (rbe e l x)) (rsg c (s + 1)) (rsg c s) - rtm (l + 2) (pz (rbe e l x)) (rsg c s) (rsg c (s + 1))) / 2) + |∑ x ∈ range (rNB e l), rcf e l k x * (rtm (l + 2) (pz (rbe e l x)) (rsg c s) (rsg c (s + 1)) + rtm (l + 2) (pz (rbe e l x)) (rsg c (s + 1)) (rsg c s)) / 2 - rG e l k c|
    refine (abs_sub_le _ _ _).trans (add_le_add ?_ le_rfl)
    --> ⊢ |rg e l k x - …| ≤ ∑ x ∈ range (rNB e l), |rcf e l k x| * ((rtm (l + 2) (pz (rbe e l x)) (rsg c (s + 1)) (rsg c s) - rtm (l + 2) (pz (rbe e l x)) (rsg c s) (rsg c (s + 1))) / 2)
    rw [rg, ← sum_sub_distrib]
    --> ⊢ |∑ x_1 ∈ range (rNB e l), (rcf e l k x_1 * (x ^ (l + 2) * rexp (-pz (rbe e l x_1) * x ^ 2)) - rcf e l k x_1 * (rtm (l + 2) (pz (rbe e l x_1)) (rsg c s) (rsg c (s + 1)) + rtm (l + 2) (pz (rbe e l x_1)) (rsg c (s + 1)) (rsg c s)) / 2)| ≤ …
    refine (abs_sum_le_sum_abs _ _).trans (sum_le_sum fun t _ => ?_)
    --> t : ℕ;  x✝ : t ∈ range (rNB e l)
    --> ⊢ |rcf e l k t * (x ^ (l + 2) * rexp (-pz (rbe e l t) * x ^ 2)) - rcf e l k t * (rtm (l + 2) (pz (rbe e l t)) (rsg c s) (rsg c (s + 1)) + rtm (l + 2) (pz (rbe e l t)) (rsg c (s + 1)) (rsg c s)) / 2| ≤ |rcf e l k t| * ((rtm (l + 2) (pz (rbe e l t)) (rsg c (s + 1)) (rsg c s) - rtm (l + 2) (pz (rbe e l t)) (rsg c s) (rsg c (s + 1))) / 2)
    rw [mul_div_assoc, ← mul_sub, abs_mul]; gcongr
    --> ⊢ |x ^ (l + 2) * rexp (-pz (rbe e l t) * x ^ 2) - … / 2| ≤ … / 2
    have p := rtm_le (l+2) (pz_pos (rbe e l t)).le s0 u x0.le v
    --> p : rtm (l + 2) (pz (rbe e l t)) (rsg c s) (rsg c (s + 1)) ≤ rtm (l + 2) (pz (rbe e l t)) x x
    have q := rtm_le (l+2) (pz_pos (rbe e l t)).le x0.le v s0 u
    --> q : rtm (l + 2) (pz (rbe e l t)) x x ≤ rtm (l + 2) (pz (rbe e l t)) (rsg c (s + 1)) (rsg c s)
    simp only [rtm] at p q ⊢
    --> p : rsg c s ^ (l + 2) * rexp (-pz (rbe e l t) * rsg c (s + 1) ^ 2) ≤ x ^ (l + 2) * rexp (-pz (rbe e l t) * x ^ 2)
    --> q : x ^ (l + 2) * rexp (-pz (rbe e l t) * x ^ 2) ≤ rsg c (s + 1) ^ (l + 2) * rexp (-pz (rbe e l t) * rsg c s ^ 2)
    --> ⊢ |… - (rsg c s ^ (l + 2) * rexp (-pz (rbe e l t) * rsg c (s + 1) ^ 2) + rsg c (s + 1) ^ (l + 2) * rexp (-pz (rbe e l t) * rsg c s ^ 2)) / 2| ≤ (rsg c (s + 1) ^ (l + 2) * rexp (-pz (rbe e l t) * rsg c s ^ 2) - rsg c s ^ (l + 2) * rexp (-pz (rbe e l t) * rsg c (s + 1) ^ 2)) / 2
    rw [abs_le]; constructor <;> linarith
  --> ⊢ ∀ x > 0, x ≤ rgd 0 ∨ rgd NC ≤ x → 0 ≤ kw e x * x ^ 2 / 2 ∧ ret / 2 ≤ kw e x * (↑l * (↑l + 1) / 2) + ret - x ^ 2 * Wr e x ∧ ∀ k < rK e l, |rg e l k x| ≤ (∑ t ∈ range (rNB e l), |rcf e l k t| * rtl (l + 2) (pz (rbe e l t))) * rexp (-x)
  · intro x x0 o
    --> x : ℝ;  x0 : x > 0;  o : x ≤ rgd 0 ∨ rgd NC ≤ x
    have := kw_pos e x
    --> this : 0 ≤ kw e x
    refine ⟨by positivity, ?_, fun k _ => ?_⟩
    --> ⊢ ret / 2 ≤ kw e x * (↑l * (↑l + 1) / 2) + ret - x ^ 2 * Wr e x
    · have : x^2*Wr e x ≤ ret/2 := by
        refine le_trans ?_ (h1 e he).2
        --> ⊢ x ^ 2 * Wr e x ≤ ∑ j ∈ range 24, wc e j * rtl 2 (wb j)
        rw [Wr, mul_sum]; refine sum_le_sum fun j hj => ?_
        --> j : ℕ;  hj : j ∈ range 24  ⊢ x ^ 2 * (wc e j * rexp (-wb j * x ^ 2)) ≤ wc e j * rtl 2 (wb j)
        rw [mul_left_comm]; refine mul_le_mul_of_nonneg_left ((tl_le 2 r0 rN (b := wb j) (abs_nonneg _) (by push_cast; linarith [h2 j (mem_range.1 hj)]) x0 o).trans ?_) (abs_nonneg _)
        --> ⊢ rtl 2 (wb j) * rexp (-x) ≤ rtl 2 (wb j)
        exact mul_le_of_le_one_right (by unfold rtl; positivity) (by simp [x0.le])
      have : 0 ≤ kw e x*(l*(l+1)/2) := by positivity
      linarith
    --> k : ℕ;  x✝ : k < rK e l
    · simp only [sum_mul]
      --> ⊢ |rg e l k x| ≤ ∑ i ∈ range (rNB e l), |rcf e l k i| * rtl (l + 2) (pz (rbe e l i)) * rexp (-x)
      refine (abs_sum_le_sum_abs _ _).trans (sum_le_sum fun t ht => ?_)
      --> t : ℕ;  ht : t ∈ range (rNB e l)
      --> ⊢ |rcf e l k t * (x ^ (l + 2) * rexp (-pz (rbe e l t) * x ^ 2))| ≤ |rcf e l k t| * rtl (l + 2) (pz (rbe e l t)) * rexp (-x)
      rw [abs_mul, mul_assoc]; gcongr
      --> ⊢ |x ^ (l + 2) * rexp (-pz (rbe e l t) * x ^ 2)| ≤ rtl (l + 2) (pz (rbe e l t)) * rexp (-x)
      rw [abs_of_pos (by positivity)]
      --> ⊢ x ^ (l + 2) * rexp (-pz (rbe e l t) * x ^ 2) ≤ rtl (l + 2) (pz (rbe e l t)) * rexp (-x)
      exact tl_le _ r0 rN (pz_pos _).le (h3 e he l hl t (mem_range.1 ht)) x0 o
  --> ⊢ ∀ (y : ℕ → ℝ), 0 ≤ ∑ c ∈ range NC, (rA e l c * (y (c + 1) - y c) ^ 2 + (rgd (c + 1) - rgd c) * (rq e l c - 2 * rnu e l c) * y c ^ 2) + ∑ k ∈ range (rK e l), (if rsn e l k = 0 then 1 - rta e l else -(1 / (1 - rta e l))) * (∑ c ∈ range NC, (rgd (c + 1) - rgd c) * rG e l k c * y c) ^ 2
  · intro y
    --> y : ℕ → ℝ
    refine (quad_nonneg (h6 e he l hl) y).trans_eq ?_
    --> ⊢ quad (NC + 1) (fun i j => ((if i = j then rdg e l i else 0) + if j = i + 1 then -2 * rA e l i else 0) + ∑ k ∈ range (rK e l), rsw e l k * (rv e l k i * rv e l k j)) y = …
    rw [quad_add, quad_add, quad_gramw, quad_diagonal]
    --> ⊢ ∑ i ∈ range (NC + 1), rdg e l i * y i ^ 2 + quad (NC + 1) (fun i j => …) y + ∑ k ∈ range (rK e l), rsw e l k * (∑ i ∈ range (NC + 1), rv e l k i * y i) ^ 2 = …
    congr 1
    --> ⊢ ∑ i ∈ range (NC + 1), rdg e l i * y i ^ 2 + quad (NC + 1) (fun i j => if j = i + 1 then -2 * rA e l i else 0) y = ∑ c ∈ range NC, (rA e l c * (y (c + 1) - y c) ^ 2 + (rgd (c + 1) - rgd c) * (rq e l c - 2 * rnu e l c) * y c ^ 2)
    · simp only [quad, mul_ite, ite_mul, mul_zero, zero_mul, sum_ite_eq', rdg, add_mul, mem_range, Nat.add_lt_add_iff_right]
      --> ⊢ (∑ i ∈ range (NC + 1), ((if i < NC then rA e l i * y i ^ 2 + rh i * (rq e l i - 2 * rnu e l i) * y i ^ 2 else 0) + if 0 < i then rA e l (i - 1) * y i ^ 2 else 0) + ∑ x ∈ range (NC + 1), if x < NC then y x * (-2 * rA e l x) * y (x + 1) else 0) = …
      rw [sum_add_distrib, sum_range_succ, sum_range_succ', sum_range_succ]
      simp only [lt_irrefl, if_false, add_zero, ← sum_add_distrib]
      --> ⊢ ∑ x ∈ range NC, (((if x < NC then rA e l x * y x ^ 2 + rh x * (rq e l x - 2 * rnu e l x) * y x ^ 2 else 0) + if 0 < x + 1 then rA e l (x + 1 - 1) * y (x + 1) ^ 2 else 0) + …) = …
      exact sum_congr rfl fun c hc => by simp [mem_range.1 hc, rh]; /-> c : ℕ;  hc : c ∈ range NC  ⊢ rA e l c * y c ^ 2 + … + rA e l c * y (c + 1) ^ 2 + -(y c * (2 * rA e l c) * y (c + 1)) = rA e l c * (y (c + 1) - y c) ^ 2 + (rgd (c + 1) - rgd c) * (rq e l c - 2 * rnu e l c) * y c ^ 2 -/ ring
    --> ⊢ ∑ k ∈ range (rK e l), rsw e l k * (∑ i ∈ range (NC + 1), rv e l k i * y i) ^ 2 = ∑ k ∈ range (rK e l), (if rsn e l k = 0 then 1 - rta e l else -(1 / (1 - rta e l))) * (∑ c ∈ range NC, (rgd (c + 1) - rgd c) * rG e l k c * y c) ^ 2
    · refine sum_congr rfl fun k _ => congrArg (rsw e l k * ·^2) ?_
      --> k : ℕ;  x✝ : k ∈ range (rK e l)
      --> ⊢ ∑ i ∈ range (NC + 1), rv e l k i * y i = ∑ c ∈ range NC, (rgd (c + 1) - rgd c) * rG e l k c * y c
      rw [sum_range_succ]; /-> ⊢ ∑ x ∈ range NC, rv e l k x * y x + rv e l k NC * y NC = … -/ simp [Finset.sum_range, rv, rh]
  --> ⊢ (∫ (x : ℝ) in Set.Ioi 0, kw e x * x ^ 2 / 2 * deriv f x ^ 2 + (kw e x * (↑l * (↑l + 1) / 2) + ret - x ^ 2 * Wr e x) * f x ^ 2) + ∑ k ∈ range (rK e l), (if rsn e l k = 0 then 1 else -1) * … = radialEnergy (kw e) (fun r => ret / r ^ 2 - Wr e r) l f + ∑ k ∈ range (rK e l), rsi e l k * (∫ (x : ℝ) in Set.Ioi 0, rg e l k x * f x) ^ 2
  · congr 1
    --> ⊢ ∫ (x : ℝ) in Set.Ioi 0, … = …
    exact setIntegral_congr_fun measurableSet_Ioi fun x (h : 0 < x) => by field_simp; /-> x : ℝ;  h : 0 < x  ⊢ kw e x * x ^ 2 * deriv f x ^ 2 + (kw e x * ↑l * (↑l + 1) + 2 * ret - x ^ 2 * 2 * Wr e x) * f x ^ 2 = kw e x * (x ^ 2 * deriv f x ^ 2 + ↑l * (↑l + 1) * f x ^ 2) + 2 * f x ^ 2 * (ret - x ^ 2 * Wr e x) -/ ring
def yy (u : Space → ℝ) (i : ℕ) := ∫ x, af i x * u x
def Fca (a : ℕ) (y : ℕ → ℝ) := ∑ l ∈ range 5, ∑ m ∈ range (2*l+1), ∑ k ∈ range (rK (el a) l), rsi (el a) l k * (∑ t ∈ range (rNB (el a) l), rC (el a) l k t * y (rix a l m t))^2
theorem slowW (a) : Slow fun x => Wr (el a) ‖x-Rn a‖ := .of_bounded (Continuous.measurable (by fun_prop)) (Wr (el a) 0) fun x => by
  --> ⊢ |Wr (el a) ‖x - Rn a‖| ≤ Wr (el a) 0
  rw [abs_of_nonneg (Wr_pos _ _)]; /-> ⊢ Wr (el a) ‖x - Rn a‖ ≤ Wr (el a) 0 -/ exact Wr_anti _ le_rfl (norm_nonneg _)
def Wt (x : Space) := ∑ a ∈ range 15, Wr (el a) ‖x-Rn a‖
@[fun_prop] theorem wWt : Weight Wt := Weight.sum _ fun a _ => (slowW a).weight
theorem atom (H : Rad.Facts) {a : ℕ} (ha : a < 15) {u : Space → ℝ} (hu : Test u) :
    ∫ x, Wr (el a) ‖x-Rn a‖ * u x^2 ≤ (∫ x, kw (el a) ‖x-Rn a‖ * (gradSq u x/2)) + 8*ret*TK u u + Fca a (yy u) := by
  have ⟨⟨e0, _⟩, ⟨h1, _⟩, _, _, _, _, h7, h8, _⟩ := H
  --> e0 : 0 < ret;  right✝² : 0 < rgd 0 ∧ 0 < rgd NC ∧ ∀ c < NC, 0 < rgd c
  --> h1 : ∀ e < 3, rK e 5 = 0 ∧ ∑ j ∈ range 24, wc e j * rtl 2 (wb j) ≤ ret / 2
  --> right✝¹ : ∀ j < 24, 3 ≤ wb j * rgd NC
  --> left✝³ : ∀ e < 3, ∀ l < 6, ∀ t < rNB e l, ↑(l + 2) + 1 ≤ pz (rbe e l t) * rgd NC
  --> left✝² : ∀ e < 3, ∀ l < 6, ∀ c < NC, rgd c < rgd (c + 1) ∧ 0 < rnu e l c ∧ 0 < rla e l c ∧ 0 ≤ rA e l c
  --> left✝¹ : ∀ e < 3, ∀ l < 6, ∀ c < NC, ∀ k < rK e l, ∀ s < 24, rer e l c k (rsg c s) (rsg c (s + 1)) ≤ rD e l k c
  --> left✝ : ∀ e < 3, ∀ l < 6, psd (NC + 1) fun i j => ((if i = j then rdg e l i else 0) + if j = i + 1 then -2 * rA e l i else 0) + ∑ k ∈ range (rK e l), rsw e l k * (rv e l k i * rv e l k j)
  --> h7 : ∀ a < 15, el a < 3
  --> h8 : ∀ a < 15, ∀ l < 5, ∀ m < 2 * l + 1, ∀ t < rNB (el a) l, fa (rix a l m t) = a ∧ fh (rix a l m t) = l * l + m ∧ fe (rix a l m t) = rbe (el a) l t ∧ fn (rix a l m t) = rbn (el a) l t
  --> right✝ : (∀ e < 3, ∀ l < 6, rta e l < 1) ∧ True
  have he := h7 a ha
  --> he : el a < 3
  have k := sum_radialEnergy_le (w := kw (el a)) (v := fun r => ret/r^2 - Wr (el a) r) (Rn a) 5 hu (fun _ _ => kw_pos _ _) (kw_cont _).locallyIntegrable
    ((Continuous.locallyIntegrable (f := fun r => ret - r^2*Wr (el a) r) (by fun_prop)).congr (by filter_upwards [volume.ae_ne (0:ℝ)] with r h; field_simp)) (by fun_prop) (by fun_prop) fun f hf => by simpa [(h1 _ he).1] using chan H he (l := 5) (by simp) hf
  --> k : ∑ l ∈ range 5, ∑ m ∈ Icc (-↑l) ↑l, radialEnergy (kw (el a)) (fun r => ret / r ^ 2 - Wr (el a) r) l (partialWave (Rn a) l m u) ≤ ∫ (x : Space), kw (el a) ‖x - Rn a‖ * (gradSq u x / 2) + (ret / ‖x - Rn a‖ ^ 2 - Wr (el a) ‖x - Rn a‖) * u x ^ 2
  have i1 : Integrable fun x => kw (el a) ‖x-Rn a‖ * (gradSq u x/2) := Test.integrable_mul (by fun_prop) (by fun_prop)
  have i2 : Integrable fun x => Wr (el a) ‖x-Rn a‖ * u x^2 := Test.integrable_mul (by fun_prop) (by fun_prop)
  have i3 : Integrable fun x => ret * (1/‖x-Rn a‖^2 * u x^2) := by fun_prop
  have e (x) : (ret/‖x-Rn a‖^2 - Wr (el a) ‖x-Rn a‖)*u x^2 = ret * (1/‖x-Rn a‖^2 * u x^2) - Wr (el a) ‖x-Rn a‖ * u x^2 := by ring
  simp only [e] at k
  --> k : … ≤ ∫ (x : Space), … + (ret * (1 / ‖x - Rn a‖ ^ 2 * u x ^ 2) - Wr (el a) ‖x - Rn a‖ * u x ^ 2)
  rw [integral_add i1 (i3.sub' i2), integral_sub i3 i2, integral_const_mul] at k
  --> k : … ≤ (∫ (a_1 : Space), kw (el a) ‖a_1 - Rn a‖ * (gradSq u a_1 / 2)) + ((ret * ∫ (a_1 : Space), 1 / ‖a_1 - Rn a‖ ^ 2 * u a_1 ^ 2) - ∫ (a_1 : Space), Wr (el a) ‖a_1 - Rn a‖ * u a_1 ^ 2)
  suffices s : 0 ≤ ∑ l ∈ range 5, ∑ m ∈ Icc (-l:ℤ) l, radialEnergy (kw (el a)) (fun r => ret/r^2 - Wr (el a) r) l (partialWave (Rn a) l m u) + Fca a (yy u) by
    --> s : 0 ≤ ∑ l ∈ range 5, ∑ m ∈ Icc (-↑l) ↑l, radialEnergy (kw (el a)) (fun r => ret / r ^ 2 - Wr (el a) r) l (partialWave (Rn a) l m u) + Fca a (yy u)
    rw [TK_self]; /-> ⊢ … ≤ … + 8 * ret * ((∫ (x : Space), gradSq u x) / 2) + Fca a (yy u) -/ linear_combination k + s + ret * hardy hu (Rn a)
  rw [Fca, ← sum_add_distrib]; refine sum_nonneg fun l hl => ?_
  --> l : ℕ;  hl : l ∈ range 5
  --> ⊢ 0 ≤ … + ∑ m ∈ range (2 * l + 1), ∑ k ∈ range (rK (el a) l), rsi (el a) l k * (∑ t ∈ range (rNB (el a) l), rC (el a) l k t * yy u (rix a l m t)) ^ 2
  rw [Int.Icc_eq_finset_map, sum_map, show ((l:ℤ)+1- -l).toNat = 2*l+1 by omega, ← sum_add_distrib]
  --> ⊢ 0 ≤ ∑ x ∈ range (2 * l + 1), (radialEnergy (kw (el a)) … l (partialWave (Rn a) l ((Nat.castEmbedding.trans (addLeftEmbedding (-↑l))) x) u) + ∑ k ∈ range (rK (el a) l), rsi (el a) l k * (∑ t ∈ range (rNB (el a) l), rC (el a) l k t * yy u (rix a l x t)) ^ 2)
  refine sum_nonneg fun m hm => ?_
  --> m : ℕ;  hm : m ∈ range (2 * l + 1)
  --> ⊢ 0 ≤ radialEnergy (kw (el a)) … l (partialWave (Rn a) l (… m) u) + ∑ k ∈ range (rK (el a) l), rsi (el a) l k * (∑ t ∈ range (rNB (el a) l), rC (el a) l k t * yy u (rix a l m t)) ^ 2
  rw [mem_range] at hl hm
  --> hl : l < 5;  hm : m < 2 * l + 1
  have tp := test_partialWave hu (Rn a) l (m-l)
  --> tp : Test (partialWave (Rn a) l (↑m - ↑l) u)
  refine (chan H he (l := l) (by omega) tp).trans_eq (congrArg₂ _ (by simp [neg_add_eq_sub]) (sum_congr rfl fun k _ => congrArg (rsi (el a) l k * ·^2) ?_))
  --> k : ℕ;  x✝ : k ∈ range (rK (el a) l)
  --> ⊢ ∫ (x : ℝ) in Set.Ioi 0, rg (el a) l k x * partialWave (Rn a) l (↑m - ↑l) u x = ∑ t ∈ range (rNB (el a) l), …
  simp only [rg, sum_mul]
  --> ⊢ ∫ (x : ℝ) in Set.Ioi 0, ∑ i ∈ range (rNB (el a) l), rcf (el a) l k i * (x ^ (l + 2) * rexp (-pz (rbe (el a) l i) * x ^ 2)) * partialWave (Rn a) l (↑m - ↑l) u x = …
  rw [integral_finsetSum _ fun t _ => (tp.integrable_mul (by fun_prop)).integrableOn]
  --> ⊢ ∑ i ∈ range (rNB (el a) l), ∫ (a_1 : ℝ) in Set.Ioi 0, rcf (el a) l k i * (a_1 ^ (l + 2) * rexp (-pz (rbe (el a) l i) * a_1 ^ 2)) * partialWave (Rn a) l (↑m - ↑l) u a_1 = …
  refine sum_congr rfl fun t ht => ?_
  --> t : ℕ;  ht : t ∈ range (rNB (el a) l)
  --> ⊢ ∫ (a_1 : ℝ) in Set.Ioi 0, rcf (el a) l k t * (a_1 ^ (l + 2) * rexp (-pz (rbe (el a) l t) * a_1 ^ 2)) * … = …
  obtain ⟨a1, a2, a3, a4⟩ := h8 a ha l hl m hm t (mem_range.1 ht)
  --> a1 : fa (rix a l m t) = a;  a2 : fh (rix a l m t) = l * l + m;  a3 : fe (rix a l m t) = rbe (el a) l t
  --> a4 : fn (rix a l m t) = rbn (el a) l t
  have e (x) : af (rix a l m t) x = timesHarmonic (fun r => r^l * (rbn (el a) l t * exp (-pz (rbe (el a) l t)*r^2))) l (m-l) (x-Rn a) := by
    rw [af, a1, a2, a3, a4, orb_eq l m hl hm, timesHarmonic_pow_mul (by simp; /-> ⊢ ↑m ≤ ↑l + ↑l -/ omega)]
  simp only [yy, e]
  --> ⊢ … = rC (el a) l k t * ∫ (x : Space), timesHarmonic (fun r => r ^ l * (rbn (el a) l t * rexp (-pz (rbe (el a) l t) * r ^ 2))) l (↑m - ↑l) (x - Rn a) * u x
  rw [integral_timesHarmonic_mul _ (by simp only [← e]; fun_prop), ← integral_const_mul]
  --> ⊢ … = ∫ (a_1 : ℝ) in Set.Ioi 0, rC (el a) l k t * (a_1 ^ 2 * (a_1 ^ l * (rbn (el a) l t * rexp (-pz (rbe (el a) l t) * a_1 ^ 2)) * partialWave (Rn a) l (↑m - ↑l) u a_1))
  congr 1; ext; unfold rcf; /-> x✝ : ℝ  ⊢ rC (el a) l k t * rbn (el a) l t * (x✝ ^ (l + 2) * rexp (-pz (rbe (el a) l t) * x✝ ^ 2)) * partialWave (Rn a) l (↑m - ↑l) u x✝ = rC (el a) l k t * (x✝ ^ 2 * (x✝ ^ l * (rbn (el a) l t * rexp (-pz (rbe (el a) l t) * x✝ ^ 2)) * partialWave (Rn a) l (↑m - ↑l) u x✝)) -/ ring
theorem W_le (H : Rad.Facts) (HF : Fer.Facts) {u : Space → ℝ} (hu : Trial u) : ∫ x, Wt x * u x^2 ≤ theta * TK u u + ∑ a ∈ range 15, Fca a (yy u) := by
  have k (u) (hu : Test u) : ∫ x, Wt x * u x^2 ≤ theta * TK u u + ∑ a ∈ range 15, Fca a (yy u) := by
    have i1 (a) (_ : a ∈ range 15) : Integrable fun x => kw (el a) ‖x-Rn a‖ * (gradSq u x/2) := Test.integrable_mul (by fun_prop) (by fun_prop)
    simp only [Wt, sum_mul]
    --> ⊢ ∫ (x : Space), ∑ i ∈ range 15, Wr (el i) ‖x - Rn i‖ * u x ^ 2 ≤ theta * TK u u + ∑ a ∈ range 15, Fca a (yy u)
    rw [integral_finsetSum _ fun a _ => Test.integrable_mul (by fun_prop) (by fun_prop)]
    --> ⊢ ∑ i ∈ range 15, ∫ (a : Space), Wr (el i) ‖a - Rn i‖ * u a ^ 2 ≤ theta * TK u u + ∑ a ∈ range 15, Fca a (yy u)
    refine (sum_le_sum fun a ha => atom H (mem_range.1 ha) hu).trans ?_
    --> ⊢ ∑ i ∈ range 15, ((∫ (x : Space), kw (el i) ‖x - Rn i‖ * (gradSq u x / 2)) + 8 * ret * TK u u + Fca i (yy u)) ≤ …
    rw [sum_add_distrib, sum_add_distrib, ← integral_finsetSum _ i1]
    --> ⊢ (∫ (a : Space), ∑ i ∈ range 15, kw (el i) ‖a - Rn i‖ * (gradSq u a / 2)) + ∑ x ∈ range 15, 8 * ret * TK u u + ∑ x ∈ range 15, Fca x (yy u) ≤ …
    have := integral_mono (g := fun x => (frT 1+15*|rflo|) * (gradSq u x/2)) (integrable_finsetSum _ i1) (by fun_prop) fun x => by
      --> x : Space
      --> ⊢ ∑ i ∈ range 15, kw (el i) ‖x - Rn i‖ * (gradSq u x / 2) ≤ (fun x => (frT 1 + 15 * |rflo|) * (gradSq u x / 2)) x
      simp only [← sum_mul]; refine mul_le_mul_of_nonneg_right ?_ (by unfold gradSq; /-> ⊢ 0 ≤ (∑ k, pd (unit k) u x ^ 2) / 2 -/ positivity)
      --> ⊢ ∑ i ∈ range 15, kw (el i) ‖x - Rn i‖ ≤ frT 1 + 15 * |rflo|
      simp only [kw, sum_add_distrib]; /-> ⊢ ∑ x_1 ∈ range 15, 1 / (pz (frA 1 (el x_1)) + |frB 1 (el x_1)| * rexp (pz (frC 1 (el x_1)) * ‖x - Rn x_1‖ ^ 2)) + ∑ x ∈ range 15, |rflo| ≤ frT 1 + 15 * |rflo| -/ exact add_le_add (fer_sum HF 1 (by simp) x) (by simp)
    --> this : ∫ (x : Space), ∑ i ∈ range 15, kw (el i) ‖x - Rn i‖ * (gradSq u x / 2) ≤ ∫ (x : Space), (frT 1 + 15 * |rflo|) * (gradSq u x / 2)
    rw [integral_const_mul, integral_div, ← TK_self] at this
    --> this : ∫ (x : Space), ∑ i ∈ range 15, kw (el i) ‖x - Rn i‖ * (gradSq u x / 2) ≤ (frT 1 + 15 * |rflo|) * TK u u
    simp only [sum_const, card_range, nsmul_eq_mul, theta]; push_cast; /-> ⊢ … + 15 * (8 * ret * TK u u) + ∑ x ∈ range 15, Fca x (yy u) ≤ (frT 1 + 15 * |rflo| + 120 * ret) * TK u u + ∑ x ∈ range 15, Fca x (yy u) -/ linarith
  obtain ⟨F, h⟩ := hu.exists_approximates
  --> F : ℕ → Space → ℝ;  h : Approximates F u
  simp only [TK_self] at k ⊢
  --> k : ∀ (u : Space → ℝ), Test u → ∫ (x : Space), Wt x * u x ^ 2 ≤ theta * ((∫ (x : Space), gradSq u x) / 2) + ∑ a ∈ range 15, Fca a (yy u)
  --> ⊢ ∫ (x : Space), Wt x * u x ^ 2 ≤ theta * ((∫ (x : Space), gradSq u x) / 2) + ∑ a ∈ range 15, Fca a (yy u)
  have c : Continuous fun y => ∑ a ∈ range 15, Fca a y := by unfold Fca; /-> ⊢ Continuous fun y => ∑ a ∈ range 15, ∑ l ∈ range 5, ∑ m ∈ range (2 * l + 1), ∑ k ∈ range (rK (el a) l), rsi (el a) l k * (∑ t ∈ range (rNB (el a) l), rC (el a) l k t * y (rix a l m t)) ^ 2 -/ fun_prop
  exact le_of_tendsto_of_tendsto' (h.value.sq.integral_mul wWt) (((h.gradSq.integral.div_const 2).const_mul _).add ((c.tendsto (yy u)).comp (tendsto_pi_nhds (f := fun n => yy (F n)).2 fun i => h.value.integral_mul (weight_af i)))) fun n => k _ (h.test n)
end Ad
end
end

-- Module Baz
def Baz.Facts : Prop :=
  (∀ «a» : ℕ, «a» < (15 : ℕ) → (∀ «j» : ℕ, «j» < (24 : ℕ) → (∀ «t» : ℕ, «t» < (Numerics.«bN» «a» «j») → (((Numerics.«bix» «a» «j» «t») < Numerics.«NA») ∧ ((Numerics.«bps» «a» «j» (Numerics.«bix» «a» «j» «t»)) = «t»))))) ∧
  (∀ «a» : ℕ, «a» < (15 : ℕ) → (∀ «j» : ℕ, «j» < (24 … (the rest restates the numerics in Lean)
section
open QM Real Finset Numerics
noncomputable section
namespace Ad
theorem Fv_eq (H : Baz.Facts) (y : ℕ → ℝ) : quad NA Fv y = ∑ a ∈ range 15, Fca a y := by
  unfold Fv Fca
  rw [quad_sum]; refine sum_congr rfl fun a ha => ?_
  --> a : ℕ;  ha : a ∈ range 15
  --> ⊢ quad NA (fun i n => ∑ l ∈ range 5, ∑ m ∈ range (2 * l + 1), if (rps i < rNB (el a) l ∧ rix a l m (rps i) = i) ∧ rps n < rNB (el a) l ∧ rix a l m (rps n) = n then ∑ k ∈ range (rK (el a) l), rsi (el a) l k * (rC (el a) l k (rps i) * rC (el a) l k (rps n)) else 0) y = ∑ l ∈ range 5, ∑ m ∈ range (2 * l + 1), ∑ k ∈ range (rK (el a) l), rsi (el a) l k * (∑ t ∈ range (rNB (el a) l), rC (el a) l k t * y (rix a l m t)) ^ 2
  rw [quad_sum]; refine sum_congr rfl fun l hl => ?_
  --> l : ℕ;  hl : l ∈ range 5  ⊢ quad NA (fun i n => …) y = …
  rw [quad_sum]; refine sum_congr rfl fun m hm => ?_
  --> m : ℕ;  hm : m ∈ range (2 * l + 1)  ⊢ quad NA (fun i n => …) y = …
  rw [← quad_gramw]
  --> ⊢ … = quad (rNB (el a) l) (fun i j => ∑ k ∈ range (rK (el a) l), rsi (el a) l k * (rC (el a) l k i * rC (el a) l k j)) fun t => y (rix a l m t)
  exact scatq (H.2.2.2.1 a (mem_range.1 ha) l (mem_range.1 hl) m (mem_range.1 hm)) (fun t u => ∑ k ∈ range (rK (el a) l), rsi (el a) l k * (rC (el a) l k t * rC (el a) l k u)) y
theorem wgauss (a j) {f : Space → ℝ} (h : Rapid f) : Integrable fun x => exp (-wb j*‖x-Rn a‖^2) * f x :=
  h.integrable.bdd_mul (c := 1) (by fun_prop) (.of_forall fun x => by simp [wb]; /-> ⊢ 0 ≤ |wex j| * ‖x - Rn a‖ ^ 2 -/ positivity)
theorem Wt_int {f : Space → ℝ} (h : Rapid f) : ∫ x, Wt x * f x = ∑ a ∈ range 15, ∑ j ∈ range 24, wc (el a) j * ∫ x, exp (-wb j*‖x-Rn a‖^2) * f x := by
  simp only [Wt, Wr, sum_mul, mul_assoc, ← sum_product']
  --> ⊢ ∫ (x : Space), ∑ x_1 ∈ range 15 ×ˢ range 24, wc (el x_1.1) x_1.2 * (rexp (-wb x_1.2 * ‖x - Rn x_1.1‖ ^ 2) * f x) = ∑ x ∈ range 15 ×ˢ range 24, wc (el x.1) x.2 * ∫ (x_1 : Space), rexp (-wb x.2 * ‖x_1 - Rn x.1‖ ^ 2) * f x_1
  rw [integral_finsetSum _ fun _ _ => (wgauss _ _ h).const_mul _]; /-> ⊢ ∑ i ∈ range 15 ×ˢ range 24, ∫ (a : Space), wc (el i.1) i.2 * (rexp (-wb i.2 * ‖a - Rn i.1‖ ^ 2) * f a) = … -/ simp only [integral_const_mul]
theorem Wm_eq (i j : ℕ) : Wm i j = ∫ x, Wt x * (af i x * af j x) :=
  sym_tab (T := WmT) (f := fun i j => ∫ x, Wt x * (af i x * af j x)) (by simp [mul_comm]) (fun i n h => by
    --> ⊢ WmT i n = ∫ (x : Space), Wt x * (af i x * af n x)
    rw [WmT, if_pos h, Wt_int (by fun_prop)]
    --> ⊢ (∑ a ∈ range 15, ∑ j ∈ range 24, if wco (el a) j = 0 then 0 else wc (el a) j * tri i n (wb j) a) = ∑ a ∈ range 15, ∑ j ∈ range 24, wc (el a) j * ∫ (x : Space), rexp (-wb j * ‖x - Rn a‖ ^ 2) * (af i x * af n x)
    refine sum_congr rfl fun a _ => sum_congr rfl fun j _ => ?_
    --> a : ℕ;  x✝¹ : a ∈ range 15;  x✝ : j ∈ range 24
    --> ⊢ (if wco (el a) j = 0 then 0 else wc (el a) j * tri i n (wb j) a) = …
    rw [(tri_eq i n a (wb j) (add_pos_of_pos_of_nonneg (add_pos (ex_pos _) (ex_pos _)) (abs_nonneg _))).2]
    --> ⊢ (if wco (el a) j = 0 then 0 else wc (el a) j * tri i n (wb j) a) = wc (el a) j * tri i n (wb j) a
    split_ifs with h <;> simp [wc, h]) i j
theorem Fb_le (H : Baz.Facts) {u : Space → ℝ} (hu : Trial u) : quad NA Fb (yy u) ≤ ∫ x, Wt x * u x^2 := by
  obtain ⟨h1, h2, h3, -⟩ := H
  --> h1 : ∀ a < 15, ∀ j < 24, ∀ t < bN a j, bix a j t < NA ∧ bps a j (bix a j t) = t
  --> h2 : ∀ a < 15, ∀ j < 24, ∀ t < bN a j, wb j < 2 * ex (bix a j t)
  --> h3 : ∀ a < 15, ∀ j < 24, psd (bN a j) fun k m => (if k = m then 1 else 0) - ∑ t ∈ range (bN a j), bL a j k t * bH a j m t
  unfold Fb
  --> ⊢ quad NA (fun i n => ∑ a ∈ range 15, ∑ j ∈ range 24, if (bps a j i < bN a j ∧ bix a j (bps a j i) = i) ∧ bps a j n < bN a j ∧ bix a j (bps a j n) = n then wc (el a) j * ∑ k ∈ range (bN a j), bL a j k (bps a j i) * bL a j k (bps a j n) else 0) (yy u) ≤ ∫ (x : Space), Wt x * u x ^ 2
  rw [Wt_int (by fun_prop), quad_sum]; refine sum_le_sum fun a ha => ?_
  --> a : ℕ;  ha : a ∈ range 15
  --> ⊢ quad NA (fun i n => …) (yy u) ≤ ∑ j ∈ range 24, wc (el a) j * ∫ (x : Space), rexp (-wb j * ‖x - Rn a‖ ^ 2) * u x ^ 2
  rw [quad_sum]; refine sum_le_sum fun j hj => ?_
  --> j : ℕ;  hj : j ∈ range 24  ⊢ quad NA (fun i n => …) (yy u) ≤ …
  rw [mem_range] at ha hj
  --> ha : a < 15;  hj : j < 24
  rw [scatq (h1 a ha j hj) (fun t u => wc (el a) j * ∑ k ∈ range (bN a j), bL a j k t * bL a j k u), quad_mul, quad_gram]
  --> ⊢ wc (el a) j * ∑ k ∈ range (bN a j), (∑ i ∈ range (bN a j), bL a j k i * yy u (bix a j i)) ^ 2 ≤ …
  refine mul_le_mul_of_nonneg_left ?_ (abs_nonneg _)
  --> ⊢ ∑ k ∈ range (bN a j), (∑ i ∈ range (bN a j), bL a j k i * yy u (bix a j i)) ^ 2 ≤ ∫ (x : Space), rexp (-wb j * ‖x - Rn a‖ ^ 2) * u x ^ 2
  have e (x) : (exp (-wb j*‖x-Rn a‖^2))⁻¹ = exp (- -wb j*‖x-Rn a‖^2) := by rw [← exp_neg]; /-> ⊢ rexp (-(-wb j * ‖x - Rn a‖ ^ 2)) = rexp (- -wb j * ‖x - Rn a‖ ^ 2) -/ simp
  have T (t) (ht : t < bN a j) (s) (hs : s < bN a j) := tri_eq (bix a j t) (bix a j s) a (-wb j) (by linarith [h2 a ha j hj t ht, h2 a ha j hj s hs])
  --> T : ∀ t < bN a j, ∀ s < bN a j, Integrable (fun x => rexp (- -wb j * ‖x - Rn a‖ ^ 2) * (af (bix a j t) x * af (bix a j s) x)) volume ∧ ∫ (x : Space), rexp (- -wb j * ‖x - Rn a‖ ^ 2) * (af (bix a j t) x * af (bix a j s) x) = tri (bix a j t) (bix a j s) (-wb j) a
  let z k := ∑ t ∈ range (bN a j), bL a j k t * yy u (bix a j t)
  have b := bazley (n := bN a j) (g := fun t => af (bix a j t)) (W := fun x => exp (-wb j*‖x-Rn a‖^2)) (f := u) (.of_forall fun _ => exp_pos _) (wgauss _ _ (by fun_prop)) (by intros; fun_prop) (fun t ht s hs => by simp only [e]; exact (T t ht s hs).1) fun t => ∑ k ∈ range (bN a j), z k * bL a j k t
  --> b : ((2 * ∑ i ∈ range (bN a j), (∑ k ∈ range (bN a j), z k * bL a j k i) * ∫ (x : Space), af (bix a j i) x * u x) - quad (bN a j) (fun i j_1 => ∫ (x : Space), (rexp (-wb j * ‖x - Rn a‖ ^ 2))⁻¹ * (af (bix a j i) x * af (bix a j j_1) x)) fun t => ∑ k ∈ range (bN a j), z k * bL a j k t) ≤ ∫ (x : Space), rexp (-wb j * ‖x - Rn a‖ ^ 2) * u x ^ 2
  rw [dswap, quad_congr (B := bG a j) (fun t ht s hs => by simp only [e]; rw [(T t ht s hs).2, bG, if_pos ⟨ht, hs⟩]), qconj,
    quad_congr (B := fun k m => ∑ t ∈ range (bN a j), bL a j k t * bH a j m t) (fun k _ m hm => sum_congr rfl fun t ht => by rw [bH, if_pos ⟨mem_range.1 ht, hm⟩])] at b
  --> b : (2 * ∑ a_1 ∈ range (bN a j), z a_1 * ∑ i ∈ range (bN a j), bL a j a_1 i * …) - quad (bN a j) (fun k m => ∑ t ∈ range (bN a j), bL a j k t * bH a j m t) z ≤ …
  have q := quad_le (h3 a ha j hj) z
  --> q : quad (bN a j) (fun i j_1 => ∑ t ∈ range (bN a j), bL a j i t * bH a j j_1 t) z ≤ quad (bN a j) (fun i j => if i = j then 1 else 0) z
  simp only [quad_diagonal, one_mul, sq, z, yy] at q b ⊢
  --> q : (quad (bN a j) … fun k => ∑ t ∈ range (bN a j), bL a j k t * ∫ (x : Space), af (bix a j t) x * u x) ≤ ∑ x ∈ range (bN a j), (∑ t ∈ range (bN a j), bL a j x t * ∫ (x : Space), af (bix a j t) x * u x) * ∑ t ∈ range (bN a j), bL a j x t * ∫ (x : Space), af (bix a j t) x * u x
  --> b : ((2 * ∑ a_1 ∈ range (bN a j), (∑ t ∈ range (bN a j), bL a j a_1 t * ∫ (x : Space), af (bix a j t) x * u x) * …) - quad (bN a j) … fun k => ∑ t ∈ range (bN a j), bL a j k t * ∫ (x : Space), af (bix a j t) x * u x) ≤ ∫ (x : Space), rexp (-wb j * (‖x - Rn a‖ * ‖x - Rn a‖)) * (u x * u x)
  --> ⊢ ∑ k ∈ range (bN a j), (∑ i ∈ range (bN a j), bL a j k i * ∫ (x : Space), af (bix a j i) x * u x) * ∑ i ∈ range (bN a j), bL a j k i * ∫ (x : Space), af (bix a j i) x * u x ≤ ∫ (x : Space), rexp (-wb j * (‖x - Rn a‖ * ‖x - Rn a‖)) * (u x * u x)
  have : ∑ t ∈ range (bN a j), z t * z t = ∑ k ∈ range (bN a j), z k * ∑ t ∈ range (bN a j), bL a j k t * ∫ x, af (bix a j t) x * u x := Eq.refl _
  simp only [z, yy] at this
  --> this : True
  first | linarith | (simp only [neg_mul] at *; linarith)
end Ad
end
end

-- Module Pg
def Pg.Facts : Prop :=
  (∀ «e» : ℕ, «e» < (2 : ℕ) → (∀ «p» : ℕ, «p» < Numerics.«NL» → (((Numerics.«vb») < (Numerics.«pz» (Numerics.«le» «e» (Numerics.«lk» «p»)))) ∧ ((Numerics.«pz» (Numerics.«frC» (0 : ℕ) «e»)) < ((4 : ℝ) * (Numerics.«pz» (Numerics.«le» «e» (Numerics.«lk» «p»)))))))) ∧
  True
section
open QM Real Finset Numerics
noncomputable section
namespace Ad
theorem mom_eq {q : ℝ} (h : 0 < q) (k : ℕ) : ∫ x : ℝ, x^k * exp (-q*x^2) = pm1 k / √q^(k+1) := by
  have e : ∫ x : ℝ, x^k * exp (-x^2) = pm1 k := by
    unfold pm1; split_ifs with o
    --> o : k % 2 = 1  ⊢ ∫ (x : ℝ), x ^ k * rexp (-x ^ 2) = 0
    · have := integral_neg_eq_self (fun x : ℝ => x^k * exp (-x^2)) volume
      --> this : ∫ (x : ℝ), (-x) ^ k * rexp (-(-x) ^ 2) = ∫ (x : ℝ), x ^ k * rexp (-x ^ 2)
      simp only [(Nat.odd_iff.2 o).neg_pow, neg_sq, neg_mul, integral_neg] at this; /-> this : -∫ (a : ℝ), a ^ k * rexp (-a ^ 2) = ∫ (x : ℝ), x ^ k * rexp (-x ^ 2) -/ linarith
    --> o : ¬k % 2 = 1  ⊢ ∫ (x : ℝ), x ^ k * rexp (-x ^ 2) = qm_overlap 1 0 k 0 0 0
    · rw [← Gaussian.line_overlap (by simp)]; /-> ⊢ ∫ (x : ℝ), x ^ k * rexp (-x ^ 2) = ∫ (x : ℝ), Gaussian.line 1 0 k x * Gaussian.line 0 0 0 x -/ simp [Gaussian.line]
  have s := sqrt_pos.2 h
  --> s : 0 < √q
  have := Measure.integral_comp_mul_left (fun x : ℝ => x^k * exp (-x^2)) √q
  --> this : ∫ (x : ℝ), (√q * x) ^ k * rexp (-(√q * x) ^ 2) = |(√q)⁻¹| • ∫ (y : ℝ), y ^ k * rexp (-y ^ 2)
  simp only [e, mul_pow, sq_sqrt h.le, mul_assoc, integral_const_mul, abs_of_pos (inv_pos.2 s), smul_eq_mul, ← neg_mul] at this
  --> this : √q ^ k * ∫ (a : ℝ), a ^ k * rexp (-q * a ^ 2) = (√q)⁻¹ * pm1 k
  rw [eq_div_iff (by positivity), mul_comm, pow_succ', mul_assoc, this]; /-> ⊢ √q * ((√q)⁻¹ * pm1 k) = pm1 k -/ field_simp
theorem mom_int {q : ℝ} (h : 0 < q) (k : ℕ) : Integrable fun x : ℝ => x^k * exp (-q*x^2) := by
  simpa [Gaussian.line] using Gaussian.integrable_line_mul (a := q) (b := 0) (A := 0) (B := 0) (i := k) (j := 0) (by simpa)
theorem pJ_eq {p q s : ℝ} (hp : |s| < p) (hq : |s| < q) (i j : ℕ) : ∫ x : ℝ, ∫ y : ℝ, x^i*y^j*exp (-p*x^2-q*y^2-2*s*x*y) = if (i+j)%2 = 1 then 0 else pJ p q s i j := by
  have q0 := (abs_nonneg s).trans_lt hq
  --> q0 : 0 < q
  have p0 : 0 < p - s^2/q := by rw [sub_pos, div_lt_iff₀ q0, ← sq_abs]; /-> ⊢ |s| ^ 2 < p * q -/ nlinarith [abs_nonneg s]
  have e (x : ℝ) : ∫ y : ℝ, x^i*y^j*exp (-p*x^2-q*y^2-2*s*x*y) = ∑ k ∈ range (j+1), (j.choose k * (-s/q)^(j-k) * (pm1 k/√q^(k+1))) * (x^(i+(j-k)) * exp (-(p-s^2/q)*x^2)) := by
    simp only [← mom_eq q0, ← integral_const_mul, ← integral_mul_const]
    --> ⊢ … = ∑ x_1 ∈ range (j + 1), ∫ (a : ℝ), ↑(j.choose x_1) * (-s / q) ^ (j - x_1) * (a ^ x_1 * rexp (-q * a ^ 2)) * (x ^ (i + (j - x_1)) * rexp (-(p - s ^ 2 / q) * x ^ 2))
    rw [← integral_add_right_eq_self _ (-s/q*x), ← integral_finsetSum _ fun k _ => ((mom_int q0 k).const_mul _).mul_const _]
    --> ⊢ ∫ (x_1 : ℝ), x ^ i * (x_1 + -s / q * x) ^ j * rexp (-p * x ^ 2 - q * (x_1 + -s / q * x) ^ 2 - 2 * s * x * (x_1 + -s / q * x)) ∂volume = ∫ (a : ℝ), ∑ i_1 ∈ range (j + 1), ↑(j.choose i_1) * (-s / q) ^ (j - i_1) * (a ^ i_1 * rexp (-q * a ^ 2)) * (x ^ (i + (j - i_1)) * rexp (-(p - s ^ 2 / q) * x ^ 2))
    congr 1; ext y
    --> y : ℝ
    --> ⊢ x ^ i * (y + -s / q * x) ^ j * rexp (-p * x ^ 2 - q * (y + -s / q * x) ^ 2 - 2 * s * x * (y + -s / q * x)) = ∑ i_1 ∈ range (j + 1), … * (y ^ i_1 * rexp (-q * y ^ 2)) * …
    rw [show -p*x^2-q*(y+ -s/q*x)^2-2*s*x*(y+ -s/q*x) = -q*y^2 + -(p-s^2/q)*x^2 by field_simp; ring, exp_add, add_pow, mul_sum, sum_mul]
    --> ⊢ ∑ i_1 ∈ range (j + 1), x ^ i * (y ^ i_1 * (-s / q * x) ^ (j - i_1) * ↑(j.choose i_1)) * (rexp (-q * y ^ 2) * rexp (-(p - s ^ 2 / q) * x ^ 2)) = …
    exact sum_congr rfl fun k _ => by rw [mul_pow, pow_add]; /-> k : ℕ;  x✝ : k ∈ range (j + 1)  ⊢ x ^ i * (y ^ k * ((-s / q) ^ (j - k) * x ^ (j - k)) * ↑(j.choose k)) * … = ↑(j.choose k) * (-s / q) ^ (j - k) * (y ^ k * rexp (-q * y ^ 2)) * (x ^ i * x ^ (j - k) * rexp (-(p - s ^ 2 / q) * x ^ 2)) -/ ring
  simp only [e]
  --> ⊢ ∫ (x : ℝ), ∑ k ∈ range (j + 1), ↑(j.choose k) * (-s / q) ^ (j - k) * (pm1 k / √q ^ (k + 1)) * (x ^ (i + (j - k)) * rexp (-(p - s ^ 2 / q) * x ^ 2)) = …
  rw [integral_finsetSum _ fun k _ => (mom_int p0 _).const_mul _]
  --> ⊢ ∑ i_1 ∈ range (j + 1), ∫ (a : ℝ), ↑(j.choose i_1) * (-s / q) ^ (j - i_1) * (pm1 i_1 / √q ^ (i_1 + 1)) * (a ^ (i + (j - i_1)) * rexp (-(p - s ^ 2 / q) * a ^ 2)) = …
  simp only [integral_const_mul, mom_eq p0]
  --> ⊢ ∑ x ∈ range (j + 1), ↑(j.choose x) * (-s / q) ^ (j - x) * (pm1 x / √q ^ (x + 1)) * (pm1 (i + (j - x)) / √(p - s ^ 2 / q) ^ (i + (j - x) + 1)) = …
  split_ifs with o
  --> o : (i + j) % 2 = 1
  --> ⊢ ∑ x ∈ range (j + 1), ↑(j.choose x) * (-s / q) ^ (j - x) * (pm1 x / √q ^ (x + 1)) * (pm1 (i + (j - x)) / √(p - s ^ 2 / q) ^ (i + (j - x) + 1)) = 0
  · refine sum_eq_zero fun k hk => ?_
    --> k : ℕ;  hk : k ∈ range (j + 1)
    --> ⊢ ↑(j.choose k) * (-s / q) ^ (j - k) * (pm1 k / √q ^ (k + 1)) * (pm1 (i + (j - k)) / √(p - s ^ 2 / q) ^ (i + (j - k) + 1)) = 0
    obtain h | h : k%2 = 1 ∨ (i+(j-k))%2 = 1 := by rw [mem_range] at hk; /-> hk : k < j + 1 -/ omega
    all_goals simp [pm1, h]
  --> o : ¬(i + j) % 2 = 1  ⊢ … = pJ p q s i j
  · rfl
def HI (f : Config 2 → ℝ) (v : ℝ) := Integrable f ∧ ∫ x, f x = v
theorem HI.sum {s : Finset ℕ} {f : ℕ → Config 2 → ℝ} {v : ℕ → ℝ} (h : ∀ i, HI (f i) (v i)) : HI (fun x => ∑ i ∈ s, f i x) (∑ i ∈ s, v i) := …  -- left out, as it's much like another proof
theorem HI.mul {f v} (c : ℝ) (h : HI f v) : HI (fun x => c * f x) (c * v) := ⟨h.1.const_mul c, by rw [integral_const_mul, h.2]⟩
theorem HI.cg {f g v w} (h : HI f v) (a : ∀ x, f x = g x) (b : v = w) : HI g w := funext a ▸ b ▸ h
theorem HI.six {p q s : ℝ} (hp : |s| < p) (hq : |s| < q) (i j : Fin 3 → ℕ) :
    HI (fun x => ∏ k, (x 0 k^i k*x 1 k^j k*exp (-p*x 0 k^2-q*x 1 k^2-2*s*x 0 k*x 1 k))) (∏ k, if (i k+j k)%2 = 1 then 0 else pJ p q s (i k) (j k)) := by
  have I : Integrable fun x : Config 2 => ∏ k, (x 0 k^i k*x 1 k^j k*exp (-p*x 0 k^2-q*x 1 k^2-2*s*x 0 k*x 1 k)) := by
    have a (f g : Space → ℝ) (hf : Trial f) (hg : Trial g) : Integrable fun x : Config 2 => f (x 0) * g (x 1) := by fun_prop
    refine (a (gto (p-|s|) 0 i) (gto (q-|s|) 0 j) (trial_gto (sub_pos.2 hp)) (trial_gto (sub_pos.2 hq))).mono (Continuous.aestronglyMeasurable (by fun_prop)) (.of_forall fun x => ?_)
    --> x : Config 2  ⊢ ‖…‖ ≤ ‖gto (p - |s|) 0 i (x 0) * gto (q - |s|) 0 j (x 1)‖
    simp only [gto_eq_prod, ← prod_mul_distrib, norm_prod, Gaussian.line, PiLp.zero_apply, sub_zero]
    --> ⊢ ∏ b, ‖(x 0).ofLp b ^ i b * (x 1).ofLp b ^ j b * rexp (-p * (x 0).ofLp b ^ 2 - q * (x 1).ofLp b ^ 2 - 2 * s * (x 0).ofLp b * (x 1).ofLp b)‖ ≤ ∏ b, ‖(x 0).ofLp b ^ i b * rexp (-(p - |s|) * (x 0).ofLp b ^ 2) * ((x 1).ofLp b ^ j b * rexp (-(q - |s|) * (x 1).ofLp b ^ 2))‖
    refine prod_le_prod (fun _ _ => norm_nonneg _) fun k _ => ?_
    --> k : Fin 3;  x✝ : k ∈ univ
    --> ⊢ ‖(x 0).ofLp k ^ i k * (x 1).ofLp k ^ j k * rexp (-p * (x 0).ofLp k ^ 2 - q * (x 1).ofLp k ^ 2 - 2 * s * (x 0).ofLp k * (x 1).ofLp k)‖ ≤ ‖(x 0).ofLp k ^ i k * rexp (-(p - |s|) * (x 0).ofLp k ^ 2) * ((x 1).ofLp k ^ j k * rexp (-(q - |s|) * (x 1).ofLp k ^ 2))‖
    rw [mul_mul_mul_comm (_^i k) (exp _), ← exp_add, norm_mul _ (exp _), norm_mul _ (exp _)]
    --> ⊢ ‖…‖ * ‖…‖ ≤ ‖(x 0).ofLp k ^ i k * (x 1).ofLp k ^ j k‖ * ‖rexp (-(p - |s|) * (x 0).ofLp k ^ 2 + -(q - |s|) * (x 1).ofLp k ^ 2)‖
    refine mul_le_mul_of_nonneg_left ?_ (norm_nonneg _)
    --> ⊢ ‖rexp (-p * (x 0).ofLp k ^ 2 - q * (x 1).ofLp k ^ 2 - 2 * s * (x 0).ofLp k * (x 1).ofLp k)‖ ≤ ‖rexp (-(p - |s|) * (x 0).ofLp k ^ 2 + -(q - |s|) * (x 1).ofLp k ^ 2)‖
    simp only [Real.norm_eq_abs, abs_exp, exp_le_exp]
    --> ⊢ … - 2 * s * (x 0).ofLp k * (x 1).ofLp k ≤ -(p - |s|) * (x 0).ofLp k ^ 2 + -(q - |s|) * (x 1).ofLp k ^ 2
    nlinarith [mul_nonneg (sub_nonneg.2 (le_abs_self s)) (sq_nonneg (x 0 k - x 1 k)), mul_nonneg (sub_nonneg.2 (neg_abs_le s)) (sq_nonneg (x 0 k + x 1 k))]
  refine ⟨I, (integral_two_particles I).1.trans ?_⟩
  --> ⊢ ∫ (y : Space) (z : Space), ∏ k, (![y, z] 0).ofLp k ^ i k * (![y, z] 1).ofLp k ^ j k * rexp (-p * (![y, z] 0).ofLp k ^ 2 - q * (![y, z] 1).ofLp k ^ 2 - 2 * s * (![y, z] 0).ofLp k * (![y, z] 1).ofLp k) = ∏ k, …
  simp only [← pJ_eq hp hq]
  --> ⊢ ∫ (y : Space) (z : Space), ∏ x, (![y, z] 0).ofLp x ^ i x * (![y, z] 1).ofLp x ^ j x * rexp (-p * (![y, z] 0).ofLp x ^ 2 - q * (![y, z] 1).ofLp x ^ 2 - 2 * s * (![y, z] 0).ofLp x * (![y, z] 1).ofLp x) = ∏ x, ∫ (x_1 : ℝ) (y : ℝ), x_1 ^ i x * y ^ j x * rexp (-p * x_1 ^ 2 - q * y ^ 2 - 2 * s * x_1 * y)
  rw [← HermiteGaussian.integral_prod_coord]; congr 1; ext x
  --> x : Space
  --> ⊢ ∫ (z : Space), ∏ x_1, (![x, z] 0).ofLp x_1 ^ i x_1 * (![x, z] 1).ofLp x_1 ^ j x_1 * rexp (-p * (![x, z] 0).ofLp x_1 ^ 2 - q * (![x, z] 1).ofLp x_1 ^ 2 - 2 * s * (![x, z] 0).ofLp x_1 * (![x, z] 1).ofLp x_1) = ∏ k, ∫ (y : ℝ), x.ofLp k ^ i k * y ^ j k * rexp (-p * x.ofLp k ^ 2 - q * y ^ 2 - 2 * s * x.ofLp k * y)
  rw [← HermiteGaussian.integral_prod_coord]; /-> ⊢ … = ∫ (x_1 : Space), ∏ k, x.ofLp k ^ i k * x_1.ofLp k ^ j k * rexp (-p * x.ofLp k ^ 2 - q * x_1.ofLp k ^ 2 - 2 * s * x.ofLp k * x_1.ofLp k) -/ rfl
def Vs (z : ℝ) := ∑ t ∈ range 8, vd t * exp (-|vg t| * z)
def Vi (z : ℝ) := exp (vb*z) * Vs z
def Wi (e : ℕ) (x y : Space) := (pz (frA 0 e) + |frB 0 e| * exp (pz (frC 0 e) * ‖(1/2:ℝ) • (x+y)‖^2)) * Vi (‖x-y‖^2)
theorem Wi_eq (e x y) : Wi e x y = ∑ t ∈ range 16, pcf e t * exp (pal e t * ‖(1/2:ℝ) • (x+y)‖^2 + pbe t * ‖x-y‖^2) := by
  unfold Wi Vi Vs
  --> ⊢ (pz (frA 0 e) + |frB 0 e| * rexp (pz (frC 0 e) * ‖(1 / 2) • (x + y)‖ ^ 2)) * (rexp (vb * ‖x - y‖ ^ 2) * ∑ t ∈ range 8, vd t * rexp (-|vg t| * ‖x - y‖ ^ 2)) = …
  generalize ‖(1/2:ℝ) • (x+y)‖^2 = a; generalize ‖x-y‖^2 = b
  --> a b : ℝ
  --> ⊢ (pz (frA 0 e) + |frB 0 e| * rexp (pz (frC 0 e) * a)) * (rexp (vb * b) * ∑ t ∈ range 8, vd t * rexp (-|vg t| * b)) = ∑ t ∈ range 16, pcf e t * rexp (pal e t * a + pbe t * b)
  simp [sum_range_succ, pcf, pal, pbe, sub_eq_add_neg, add_mul, exp_add]; ring
def lf (e p : ℕ) := orb (Numerics.ln e p) (Numerics.le e (lk p)) (lh p) 0
theorem pG_eq (H : Pg.Facts) {e p q r s : ℕ} (he : e < 2) (hp : p < NL) (hq : q < NL) (hr : r < NL) (hs : s < NL) :
    HI (fun x => Wi e (x 0) (x 1) * (lf e p (x 0) * lf e q (x 1) * (lf e r (x 0) * lf e s (x 1)))) (pG e p q r s) := by
  have b {p r} (hp : p < NL) (hr : r < NL) (t) : |pbe t - pal e t/4| < pex e (lk p) (lk r) t := by
    have := H.1 e he p hp; have := H.1 e he r hr; have := pz_pos (frC 0 e)
    --> this✝¹ : vb < pz (le e (lk p)) ∧ pz (frC 0 e) < 4 * pz (le e (lk p))
    --> this✝ : vb < pz (le e (lk r)) ∧ pz (frC 0 e) < 4 * pz (le e (lk r));  this : 0 < pz (frC 0 e)
    unfold pex pbe pal; /-> ⊢ |vb - |vg (t % 8)| - (if t / 8 = 0 then 0 else pz (frC 0 e)) / 4| < pz (le e (lk p)) + pz (le e (lk r)) - (vb - |vg (t % 8)|) - (if t / 8 = 0 then 0 else pz (frC 0 e)) / 4 -/ grind
  let g (p a : ℕ) (x : Space) := hco (lh p) a * gto (pz (Numerics.le e (lk p))) 0 (fun k => hmo (lh p) a k) x
  have k (a b' c d) : HI (fun x => Wi e (x 0) (x 1) * (g p a (x 0) * (g q b' (x 1) * (g r c (x 0) * g s d (x 1))))) (pI e p q r s a b' c d) := by
    refine (HI.mul (hco (lh p) a*hco (lh q) b'*hco (lh r) c*hco (lh s) d) (HI.sum (s := range 16) fun t => .mul (pcf e t) (.six (b hp hr t) (b hq hs t) (fun k => hmo (lh p) a k + hmo (lh r) c k) (fun k => hmo (lh q) b' k + hmo (lh s) d k)))).cg (fun x => ?_) ?_
    --> x : Config 2
    --> ⊢ hco (lh p) a * hco (lh q) b' * hco (lh r) c * hco (lh s) d * ∑ i ∈ range 16, pcf e i * ∏ k, (x 0).ofLp k ^ (hmo (lh p) a ↑k + hmo (lh r) c ↑k) * (x 1).ofLp k ^ (hmo (lh q) b' ↑k + hmo (lh s) d ↑k) * rexp (-pex e (lk p) (lk r) i * (x 0).ofLp k ^ 2 - pex e (lk q) (lk s) i * (x 1).ofLp k ^ 2 - 2 * (pbe i - pal e i / 4) * (x 0).ofLp k * (x 1).ofLp k) = …
    · rw [Wi_eq, sum_mul, mul_sum]; refine sum_congr rfl fun t _ => ?_
      --> t : ℕ;  x✝ : t ∈ range 16
      --> ⊢ … * (pcf e t * ∏ k, … * rexp (-pex e (lk p) (lk r) t * (x 0).ofLp k ^ 2 - pex e (lk q) (lk s) t * (x 1).ofLp k ^ 2 - 2 * (pbe t - pal e t / 4) * (x 0).ofLp k * (x 1).ofLp k)) = pcf e t * rexp (pal e t * ‖(1 / 2) • (x 0 + x 1)‖ ^ 2 + pbe t * ‖x 0 - x 1‖ ^ 2) * …
      have E : ∑ k, (-pex e (lk p) (lk r) t*x 0 k^2-pex e (lk q) (lk s) t*x 1 k^2-2*(pbe t - pal e t/4)*x 0 k*x 1 k) = (pal e t * ‖(1/2:ℝ) • (x 0+x 1)‖^2 + pbe t * ‖x 0-x 1‖^2) + -pz (Numerics.le e (lk p))*‖x 0‖^2 + -pz (Numerics.le e (lk r))*‖x 0‖^2 + -pz (Numerics.le e (lk q))*‖x 1‖^2 + -pz (Numerics.le e (lk s))*‖x 1‖^2 := by
        simp only [nsq, Fin.sum_univ_three, pex, PiLp.sub_apply, PiLp.add_apply, PiLp.smul_apply, smul_eq_mul]; ring
      rw [prod_mul_distrib, ← exp_sum, E]
      --> ⊢ … * (pcf e t * ((∏ x_1, (x 0).ofLp x_1 ^ (hmo (lh p) a ↑x_1 + hmo (lh r) c ↑x_1) * (x 1).ofLp x_1 ^ (hmo (lh q) b' ↑x_1 + hmo (lh s) d ↑x_1)) * rexp (… + pbe t * ‖x 0 - x 1‖ ^ 2 + -pz (le e (lk p)) * ‖x 0‖ ^ 2 + -pz (le e (lk r)) * ‖x 0‖ ^ 2 + -pz (le e (lk q)) * ‖x 1‖ ^ 2 + -pz (le e (lk s)) * ‖x 1‖ ^ 2))) = pcf e t * rexp (pal e t * ‖(1 / 2) • (x 0 + x 1)‖ ^ 2 + pbe t * ‖x 0 - x 1‖ ^ 2) * …
      simp only [g, gto, exp_add, pow_add, prod_mul_distrib, sub_zero, PiLp.zero_apply]; ring
    --> ⊢ (hco (lh p) a * hco (lh q) b' * hco (lh r) c * hco (lh s) d * ∑ i ∈ range 16, pcf e i * ∏ k, if (hmo (lh p) a ↑k + hmo (lh r) c ↑k + (hmo (lh q) b' ↑k + hmo (lh s) d ↑k)) % 2 = 1 then 0 else pJ (pex e (lk p) (lk r) i) (pex e (lk q) (lk s) i) (pbe i - pal e i / 4) (hmo (lh p) a ↑k + hmo (lh r) c ↑k) (hmo (lh q) b' ↑k + hmo (lh s) d ↑k)) = pI e p q r s a b' c d
    · simp only [pI]; split_ifs with o
      --> o : (hmo (lh p) a 0 + hmo (lh r) c 0 + (hmo (lh q) b' 0 + hmo (lh s) d 0)) % 2 = 1 ∨ (hmo (lh p) a 1 + hmo (lh r) c 1 + (hmo (lh q) b' 1 + hmo (lh s) d 1)) % 2 = 1 ∨ (hmo (lh p) a 2 + hmo (lh r) c 2 + (hmo (lh q) b' 2 + hmo (lh s) d 2)) % 2 = 1
      --> ⊢ (hco (lh p) a * hco (lh q) b' * hco (lh r) c * hco (lh s) d * ∑ i ∈ range 16, pcf e i * ∏ k, if (hmo (lh p) a ↑k + hmo (lh r) c ↑k + (hmo (lh q) b' ↑k + hmo (lh s) d ↑k)) % 2 = 1 then 0 else pJ (pex e (lk p) (lk r) i) (pex e (lk q) (lk s) i) (pbe i - pal e i / 4) (hmo (lh p) a ↑k + hmo (lh r) c ↑k) (hmo (lh q) b' ↑k + hmo (lh s) d ↑k)) = 0
      · rcases o with o | o | o <;> simp [Fin.prod_univ_three, o]
      --> o : ¬((hmo (lh p) a 0 + hmo (lh r) c 0 + (hmo (lh q) b' 0 + hmo (lh s) d 0)) % 2 = 1 ∨ (hmo (lh p) a 1 + hmo (lh r) c 1 + (hmo (lh q) b' 1 + hmo (lh s) d 1)) % 2 = 1 ∨ (hmo (lh p) a 2 + hmo (lh r) c 2 + (hmo (lh q) b' 2 + hmo (lh s) d 2)) % 2 = 1)
      --> ⊢ … = hco (lh p) a * hco (lh q) b' * hco (lh r) c * hco (lh s) d * ∑ x ∈ range 16, pcf e x * (pJT e (lk p) (lk r) (lk q) (lk s) (hmo (lh p) a 0 + hmo (lh r) c 0) (hmo (lh q) b' 0 + hmo (lh s) d 0) x * pJT e (lk p) (lk r) (lk q) (lk s) (hmo (lh p) a 1 + hmo (lh r) c 1) (hmo (lh q) b' 1 + hmo (lh s) d 1) x * pJT e (lk p) (lk r) (lk q) (lk s) (hmo (lh p) a 2 + hmo (lh r) c 2) (hmo (lh q) b' 2 + hmo (lh s) d 2) x)
      · simp only [Fin.prod_univ_three]; rfl
  have E (p x) : lf e p x = Numerics.ln e p * ∑ a ∈ range (hnt (lh p)), g p a x := by simp only [lf, orb, g, mul_sum, mul_assoc]
  refine (HI.mul _ (.sum fun a => .sum fun b => .sum fun c => .sum fun d => k a b c d)).cg (fun x => ?_) rfl
  --> x : Config 2
  --> ⊢ ln e p * ln e q * ln e r * ln e s * ∑ i ∈ range (hnt (lh p)), ∑ i_1 ∈ range (hnt (lh q)), ∑ i_2 ∈ range (hnt (lh r)), ∑ i_3 ∈ range (hnt (lh s)), Wi e (x 0) (x 1) * (g p i (x 0) * (g q i_1 (x 1) * (g r i_2 (x 0) * g s i_3 (x 1)))) = …
  simp only [← mul_sum, ← sum_mul, E]; ring
end Ad
end
end

-- Module Pb
def Pb.Facts : Prop :=
  ((∀ «i» : ℕ, «i» < Numerics.«N2» → (((Numerics.«pb» «i») < (8 : ℕ)) ∧ (((Numerics.«pp» «i») < (Numerics.«pz2» (Numerics.«pb» «i»))) ∧ ((Numerics.«pm» (Numerics.«pb» «i») (Numerics.«pp» «i»)) = «i»)))) ∧ (∀ «k» : ℕ, «k» < (8 : ℕ) → (∀ «t» : ℕ, «t» < (Numerics.«pz2» «k») → … (the rest restates the numerics in Lean)
section
open QM Real Finset Numerics
noncomputable section
namespace Ad
theorem Vi_bd (H : Pb.Facts) {r : ℝ} (r0 : 0 ≤ r) : 0.001 ≤ Vi (r^2) ∧ (0 < r → 1/Vi (r^2) ≤ 1/r - softCoulomb omu r + 1e-6) := by
  obtain ⟨-, -, ⟨b0, m0, t0, t1⟩, h, -⟩ := H
  --> b0 : 0 ≤ vb;  m0 : 0 < omu;  t0 : 0 < vtl;  t1 : 1000000 ≤ rexp (vb * 64) * vtl
  --> h : ∀ i < 500000, 1e-3 ≤ vlo (vr i ^ 2) (vr (i + 1) ^ 2) ∧ 1 / (rexp (vb * vr i ^ 2) * vlo (vr i ^ 2) (vr (i + 1) ^ 2)) ≤ (1 - erf (omu * vr (i + 1))) / vr (i + 1) + 1e-6
  by_cases c : r ≤ 8
  --> c : r ≤ 8
  · obtain ⟨i, hi, a, b⟩ := exists_mesh_cell vr (m := 500000) (x := r) (by simp) (by simp [vr, r0, c])
    --> i : ℕ;  hi : i < 500000;  a : vr i ≤ r;  b : r ≤ vr (i + 1)
    obtain ⟨h1, h2⟩ := h i hi
    --> h1 : 1e-3 ≤ vlo (vr i ^ 2) (vr (i + 1) ^ 2)
    --> h2 : 1 / (rexp (vb * vr i ^ 2) * vlo (vr i ^ 2) (vr (i + 1) ^ 2)) ≤ (1 - erf (omu * vr (i + 1))) / vr (i + 1) + 1e-6
    have v0 : 0 ≤ vr i := by unfold vr; /-> ⊢ 0 ≤ 8 * (↑i / 500000) ^ 2 -/ positivity
    have l : vlo (vr i^2) (vr (i+1)^2) ≤ Vs (r^2) := sum_le_sum fun t _ => by
      --> t : ℕ;  x✝ : t ∈ range 8
      --> ⊢ vd t * rexp (-|vg t| * if 0 ≤ vd t then vr (i + 1) ^ 2 else vr i ^ 2) ≤ vd t * rexp (-|vg t| * r ^ 2)
      simp only [neg_mul]; split_ifs with s
      --> s : 0 ≤ vd t  ⊢ vd t * rexp (-(|vg t| * vr (i + 1) ^ 2)) ≤ vd t * rexp (-(|vg t| * r ^ 2))
      · gcongr
      --> s : ¬0 ≤ vd t  ⊢ vd t * rexp (-(|vg t| * vr i ^ 2)) ≤ vd t * rexp (-(|vg t| * r ^ 2))
      · exact mul_le_mul_of_nonpos_left (by gcongr) (by linarith)
    have p : 0 < vlo (vr i^2) (vr (i+1)^2) := by linarith
    refine ⟨le_trans (by linarith) (le_mul_of_one_le_left (p.le.trans l) (one_le_exp (by positivity))), fun r1 => le_trans (by unfold Vi; gcongr) (h2.trans (add_le_add ?_ (by norm_num)))⟩
    --> r1 : 0 < r  ⊢ (1 - erf (omu * vr (i + 1))) / vr (i + 1) ≤ 1 / r - softCoulomb omu r
    rw [softCoulomb_eq_erf _ r1.ne', ← sub_div]
    --> ⊢ (1 - erf (omu * vr (i + 1))) / vr (i + 1) ≤ (1 - erf (omu * r)) / r
    exact div_le_div₀ (sub_nonneg.2 (erf_le _)) (sub_le_sub_left (erf_mono (by gcongr)) _) r1 b
  --> c : ¬r ≤ 8
  · have c : 64 ≤ r^2 := by nlinarith
    have l : vtl ≤ Vs (r^2) := sum_le_sum fun t _ => by
      --> t : ℕ;  x✝ : t ∈ range 8
      --> ⊢ (if vg t = 0 then vd t else min 0 (vd t) * rexp (-|vg t| * 64)) ≤ vd t * rexp (-|vg t| * r ^ 2)
      split_ifs with s
      --> s : vg t = 0  ⊢ vd t ≤ vd t * rexp (-|vg t| * r ^ 2)
      · simp [s]
      --> s : ¬vg t = 0  ⊢ min 0 (vd t) * rexp (-|vg t| * 64) ≤ vd t * rexp (-|vg t| * r ^ 2)
      · simp only [neg_mul]; /-> ⊢ min 0 (vd t) * rexp (-(|vg t| * 64)) ≤ vd t * rexp (-(|vg t| * r ^ 2)) -/ exact le_trans (mul_le_mul_of_nonpos_left (by gcongr) (min_le_left _ _)) (mul_le_mul_of_nonneg_right (min_le_right _ _) (exp_pos _).le)
    have : 1000000 ≤ Vi (r^2) := t1.trans (by unfold Vi; /-> ⊢ rexp (vb * 64) * vtl ≤ rexp (vb * r ^ 2) * Vs (r ^ 2) -/ gcongr)
    exact ⟨by linarith, fun r1 => by linarith [softCoulomb_le omu r1, one_div_le_one_div_of_le (by norm_num) this]⟩
def Ua (a : ℕ) (x y : Space) := fer 0 a (‖(1/2:ℝ) • (x+y) - Rn a‖^2) * (1/Vi (‖x-y‖^2))
theorem Ua_pos (H : Pb.Facts) (a x y) : 0 < Ua a x y := mul_pos (fer_pos _ _ _) (one_div_pos.2 (by linarith [(Vi_bd H (norm_nonneg (x-y))).1]))
theorem Ua_comm (a x y) : Ua a x y = Ua a y x := by rw [Ua, Ua, add_comm, norm_sub_rev x]
theorem Ua_w (H : Pb.Facts) (a) {N} (i j : Fin N) : Weight fun x : Config N => Ua a (x i) (x j) :=
  (Slow.of_bounded (by unfold Ua Vi Vs fer; fun_prop) (fer 0 a 0 * (1/0.001)) fun x => by
    --> ⊢ |Ua a (x i) (x j)| ≤ fer 0 a 0 * (1 / 1e-3)
    rw [abs_of_pos (Ua_pos H _ _ _)]
    --> ⊢ Ua a (x i) (x j) ≤ fer 0 a 0 * (1 / 1e-3)
    have := (Vi_bd H (norm_nonneg (x i-x j))).1
    --> this : 1e-3 ≤ Vi (‖x i - x j‖ ^ 2)
    exact mul_le_mul (fer_anti _ _ (sq_nonneg _)) (by gcongr) (one_div_nonneg.2 (by linarith)) (fer_pos _ _ _).le).weight
theorem Ua_sum (H : Pb.Facts) (HF : Fer.Facts) {x y : Space} (h : x ≠ y) : ∑ a ∈ range 10, Ua a x y ≤ 1/‖x-y‖ - softCoulomb omu ‖x-y‖ + 1e-6 := by
  have ⟨a, b⟩ := Vi_bd H (norm_nonneg (x-y))
  --> a : 1e-3 ≤ Vi (‖x - y‖ ^ 2)
  --> b : 0 < ‖x - y‖ → 1 / Vi (‖x - y‖ ^ 2) ≤ 1 / ‖x - y‖ - softCoulomb omu ‖x - y‖ + 1e-6
  simp only [Ua, ← sum_mul]
  --> ⊢ (∑ i ∈ range 10, fer 0 i (‖(1 / 2) • (x + y) - Rn i‖ ^ 2)) * (1 / Vi (‖x - y‖ ^ 2)) ≤ …
  exact (mul_le_of_le_one_left (one_div_nonneg.2 (by linarith)) ((fer_sum HF 0 (by simp) _).trans H.2.2.2.2.2.1)).trans (b (norm_sub_pos_iff.2 h))
theorem af_lf (H : Pb.Facts) {a p} (ha : a < 10) (hp : p < NL) (x) : af (lix a p) x = lf (el a) p (x - Rn a) := by
  obtain ⟨-, h1, h2, h3, h4⟩ := H.2.2.2.2.1.1 a ha p hp
  --> h1 : fa (lix a p) = a;  h2 : fh (lix a p) = lh p;  h3 : fe (lix a p) = le (el a) (lk p)
  --> h4 : fn (lix a p) = ln (el a) p
  simp only [af, lf, h1, h2, h3, h4, orb, gto, sub_zero, PiLp.zero_apply, PiLp.sub_apply]
theorem dm {i} (h : i < N2) : i/NL < NL ∧ i%NL < NL := ⟨Nat.div_lt_of_lt_mul h, Nat.mod_lt _ (Nat.pos_of_lt_mul_left h)⟩
theorem quad_low {n : ℕ} {A : ℕ → ℕ → ℝ} (h : ∀ i < n, ∀ j < n, A i j = A j i) (x : ℕ → ℝ) : quad n A x = quad n (fun i j => if j < i then 2*A i j else if j = i then A i j else 0) x := by
  have := quad_congr (n := n) (A := fun i j => A i j + A i j) (B := fun i j => (if j < i then 2*A i j else if j = i then A i j else 0) + (if i < j then 2*A j i else if i = j then A j i else 0)) (by grind) x
  --> this : quad n (fun i j => A i j + A i j) x = quad n (fun i j => (if j < i then 2 * A i j else if j = i then A i j else 0) + if i < j then 2 * A j i else if i = j then A j i else 0) x
  rw [quad_add, quad_add, quad_transpose (A := fun i j => if j < i then 2*A i j else if j = i then A i j else 0)] at this
  --> this : quad n A x + quad n A x = quad n (fun i j => if j < i then 2 * A i j else if j = i then A i j else 0) x + quad n (fun i j => if j < i then 2 * A i j else if j = i then A i j else 0) x
  linarith
theorem pair_baz (H : Pb.Facts) (HG : Pg.Facts) {a} (ha : a < 10) {u : Config 2 → ℝ} (hu : Test u) :
    quad N2 (pB (el a)) (fun i => ∫ y, af (lix a (i/NL)) (y 0) * af (lix a (i%NL)) (y 1) * u y) ≤ ∫ y, Ua a (y 0) (y 1) * u y^2 := by
  have he := H.2.2.2.2.1.2 a ha
  --> he : el a < 2
  have bl : Blk N2 8 pb pp pz2 pm := H.1
  let g (i : ℕ) (y : Config 2) := af (lix a (i/NL)) (y 0) * af (lix a (i%NL)) (y 1)
  have G (i) (hi : i < N2) (j) (hj : j < N2) : HI (fun y => (Ua a (y 0) (y 1))⁻¹ * (g i y * g j y)) (pG2 (el a) i j) := by
    have k := pG_eq HG he (dm hi).1 (dm hi).2 (dm hj).1 (dm hj).2
    --> k : HI (fun x => Wi (el a) (x 0) (x 1) * (lf (el a) (i / NL) (x 0) * lf (el a) (i % NL) (x 1) * (lf (el a) (j / NL) (x 0) * lf (el a) (j % NL) (x 1)))) (pG (el a) (i / NL) (i % NL) (j / NL) (j % NL))
    refine HI.cg ⟨k.1.comp_sub_right fun _ => Rn a, (integral_sub_right_eq_self _ _).trans k.2⟩ (fun y => ?_) rfl
    --> y : Config 2
    --> ⊢ Wi (el a) ((y - fun x => Rn a) 0) ((y - fun x => Rn a) 1) * (lf (el a) (i / NL) ((y - fun x => Rn a) 0) * lf (el a) (i % NL) ((y - fun x => Rn a) 1) * (lf (el a) (j / NL) ((y - fun x => Rn a) 0) * lf (el a) (j % NL) ((y - fun x => Rn a) 1))) = …
    simp only [g, af_lf H ha, dm hi, dm hj, Pi.sub_apply, Wi]
    rw [show (1/2:ℝ) • (y 0 - Rn a + (y 1 - Rn a)) = (1/2:ℝ) • (y 0 + y 1) - Rn a by module, sub_sub_sub_cancel_right]
    simp only [Ua, fer, one_div, mul_inv, inv_inv]
  have S (i) (hi : i < N2) (j) (hj : j < N2) : pG2 (el a) i j = pG2 (el a) j i := by rw [← (G i hi j hj).2, ← (G j hj i hi).2]; /-> ⊢ ∫ (x : Config 2), (fun y => (Ua a (y 0) (y 1))⁻¹ * (g i y * g j y)) x = ∫ (x : Config 2), (fun y => (Ua a (y 0) (y 1))⁻¹ * (g j y * g i y)) x -/ simp only [mul_comm (g i _)]
  have w := Ua_w H a (0 : Fin 2) 1
  --> w : Weight fun x => Ua a (x 0) (x 1)
  have b (c) := bazley (n := N2) (g := g) (W := fun y => Ua a (y 0) (y 1)) (f := u) (.of_forall fun _ => Ua_pos H _ _ _) (by
    --> c : ℕ → ℝ  ⊢ Integrable (fun x => Ua a (x 0) (x 1) * u x ^ 2) volume
    have (W : Config 2 → ℝ) (h : Weight W) : Integrable fun y => W y * u y^2 := by fun_prop
    exact this _ w) (fun i _ => by
    --> c : ℕ → ℝ;  i : ℕ;  x✝ : i < N2  ⊢ Integrable (fun x => g i x * u x) volume
    have (f g : Space → ℝ) (hf : Trial f) (hg : Trial g) : Integrable fun y : Config 2 => f (y 0) * g (y 1) * u y := by fun_prop
    exact this _ _ (trial_af _) (trial_af _)) (fun i hi j hj => (G i hi j hj).1) c
  --> b : ∀ (c : ℕ → ℝ), (2 * ∑ i ∈ range N2, c i * ∫ (x : Config 2), g i x * u x) - quad N2 (fun i j => ∫ (x : Config 2), (Ua a (x 0) (x 1))⁻¹ * (g i x * g j x)) c ≤ ∫ (x : Config 2), Ua a (x 0) (x 1) * u x ^ 2
  simp only [quad_congr fun i hi j hj => (G i hi j hj).2] at b
  --> b : ∀ (c : ℕ → ℝ), … - quad N2 (pG2 (el a)) c ≤ …
  refine le_trans (le_of_eq ?_) (bl.proj (A := pG2 (el a)) (fun i hi j hj => by have h1 := H.2.1 _ he i hi j; have h2 := H.2.1 _ he j hj i; have h3 := S i hi j hj; clear * - h1 h2 h3; rcases lt_trichotomy i j with h | h | h <;> grind) b fun k t => ∑ v ∈ range (pz2 k), (∫ y, g (pm k v) y * u y) * pC (el a) k v t)
  --> ⊢ … = ∑ k ∈ range 8, ((2 * ∑ t ∈ range (pz2 k), (∑ v ∈ range (pz2 k), (∫ (y : Config 2), g (pm k v) y * u y) * pC (el a) k v t) * ∫ (x : Config 2), g (pm k t) x * u x) - quad (pz2 k) (fun t u => pG2 (el a) (pm k t) (pm k u)) fun t => ∑ v ∈ range (pz2 k), (∫ (y : Config 2), g (pm k v) y * u y) * pC (el a) k v t)
  rw [bl.quad fun i _ j _ => by unfold pB; /-> i : ℕ;  x✝¹ : i < N2;  j : ℕ;  x✝ : j < N2  ⊢ pb i = pb j ∨ (if pb i = pb j then pBt (el a) (pb i) (pp i) (pp j) else 0) = 0 -/ by_cases h : pb i = pb j <;> simp [h]]
  --> ⊢ (∑ k ∈ range 8, quad (pz2 k) (fun t u => pB (el a) (pm k t) (pm k u)) fun t => ∫ (y : Config 2), af (lix a (pm k t / NL)) (y 0) * af (lix a (pm k t % NL)) (y 1) * u y) = …
  refine sum_congr rfl fun k hk => ?_
  --> k : ℕ;  hk : k ∈ range 8  ⊢ (quad (pz2 k) … …) = … - …
  have e := bl.2 k (mem_range.1 hk)
  --> e : ∀ t < pz2 k, pm k t < N2 ∧ pb (pm k t) = k ∧ pp (pm k t) = t
  rw [← quad_dot, quad_low fun t ht v hv => S _ (e t ht).1 _ (e v hv).1, qconj, ← quad_mul, ← quad_sub]
  --> ⊢ … = quad (pz2 k) (fun i j => 2 * pC (el a) k i j - ∑ i_1 ∈ range (pz2 k), pC (el a) k i i_1 * ∑ j_1 ∈ range (pz2 k), pC (el a) k j j_1 * if j_1 < i_1 then 2 * pG2 (el a) (pm k i_1) (pm k j_1) else if j_1 = i_1 then pG2 (el a) (pm k i_1) (pm k j_1) else 0) fun v => ∫ (y : Config 2), g (pm k v) y * u y
  refine quad_congr (fun t ht v hv => ?_) _
  --> t : ℕ;  ht : t < pz2 k;  v : ℕ;  hv : v < pz2 k
  --> ⊢ pB (el a) (pm k t) (pm k v) = 2 * pC (el a) k t v - ∑ i ∈ range (pz2 k), pC (el a) k t i * ∑ j ∈ range (pz2 k), pC (el a) k v j * if j < i then 2 * pG2 (el a) (pm k i) (pm k j) else if j = i then pG2 (el a) (pm k i) (pm k j) else 0
  simp only [pB, e t ht, e v hv, pBt, ht, hv, and_self, if_true]
  --> ⊢ 2 * pC (el a) k t v - ∑ x ∈ range (pz2 k), pC (el a) k t x * pGh (el a) k v x = …
  refine congrArg _ (sum_congr rfl fun i hi => congrArg _ ?_)
  --> i : ℕ;  hi : i ∈ range (pz2 k)  ⊢ pGh (el a) k v i = …
  rw [mem_range] at hi
  --> hi : i < pz2 k
  rw [← sum_subset (range_subset_range.2 (show i+1 ≤ pz2 k from hi)) (by intro j _ h; rw [mem_range] at h; rw [if_neg (by omega), if_neg (by omega), mul_zero]), sum_range_succ]
  --> ⊢ pGh (el a) k v i = (∑ x ∈ range i, pC (el a) k v x * if x < i then 2 * pG2 (el a) (pm k i) (pm k x) else if x = i then pG2 (el a) (pm k i) (pm k x) else 0) + pC (el a) k v i * if i < i then 2 * pG2 (el a) (pm k i) (pm k i) else if i = i then pG2 (el a) (pm k i) (pm k i) else 0
  simp [pGh, pGt, hv, hi, Finset.sum_range, mul_sum, mul_left_comm]
end Ad
end
end

-- Module Sos
def Sos.Facts : Prop :=
  (∀ «y» : ℕ, «y» < (3 : ℕ) → (∀ «e» : ℕ, «e» < (2 : ℕ) → (∀ «k» : ℕ, «k» < (8 : ℕ) → (Numerics.psd (Numerics.«pz2» «k») fun «t» «u» : ℕ => (Numerics.«sY2» «y» «e» (Numerics.«pm» «k» «t») (Numerics.«pm» «k» «u»)))))) ∧
  (∀ «e» : ℕ, «e» < (2 : ℕ) → (∀ «i» : ℕ, «i» < Numerics.«N2» → (∀ «j» : ℕ, «j» < Numerics.«N2» → (((Numerics.«pb» «i») = (Numerics.«pb» «j»)) ∨ ((Numerics.«sR2» «e» «i» «j») = (0 : ℝ)))))) ∧
  (∀ «e» : ℕ, «e» < (2 : ℕ) → (∀ «k» : ℕ, «k» < (8 : ℕ) → (Numerics.psd (Numerics.«pz2» «k») fun «t» «u» : ℕ => (Numerics.«sR2» «e» (Numerics.«pm» «k» «t») (Numerics.«pm» «k» «u»))))) ∧
  (∀ «e» : ℕ, «e» < (2 : ℕ) → ((Numerics.«el» «e») = «e»)) ∧
  (∀ «a» : ℕ, «a» < (10 : ℕ) → (∀ «p» : ℕ, «p» < Numerics.«NL» → (((Numerics.«lix» «a» «p») < Numerics.«NA») ∧ ((Numerics.«lps» «a» (Numerics.«lix» «a» «p»)) = «p»)))) ∧
  True
section
open QM Real Finset Numerics
noncomputable section
namespace Ad
def S4 (f : ℕ → ℕ → ℕ → ℕ → ℝ) := ∑ p ∈ range NL, ∑ q ∈ range NL, ∑ r ∈ range NL, ∑ s ∈ range NL, f p q r s
theorem S4a (f) : S4 f = S4 fun p q r s => f q p r s := sum_comm
theorem S4b (f) : S4 f = S4 fun p q r s => f p r q s := sum_congr rfl fun _ _ => sum_comm
theorem S4c (f) : S4 f = S4 fun p q r s => f p q s r := sum_congr rfl fun _ _ => sum_congr rfl fun _ _ => sum_comm
theorem S4add (f g) : S4 f + S4 g = S4 fun p q r s => f p q r s + g p q r s := by simp only [S4, sum_add_distrib]
theorem S4mul (c : ℝ) (f) : c * S4 f = S4 fun p q r s => c * f p q r s := by simp only [S4, mul_sum]
theorem S4cg {f g} (h : ∀ p < NL, ∀ q < NL, ∀ r < NL, ∀ s < NL, f p q r s = g p q r s) : S4 f = S4 g :=
  sum_congr rfl fun p a => sum_congr rfl fun q b => sum_congr rfl fun r c => sum_congr rfl fun s d => h p (mem_range.1 a) q (mem_range.1 b) r (mem_range.1 c) s (mem_range.1 d)
theorem S4fl (f) : S4 f = ∑ i ∈ range N2, ∑ j ∈ range N2, f (i/NL) (i%NL) (j/NL) (j%NL) := by
  simp only [S4, N2, sum_range_div_mod NL NL (f _ _)]
  --> ⊢ ∑ p ∈ range NL, ∑ q ∈ range NL, ∑ r ∈ range NL, ∑ s ∈ range NL, f p q r s = ∑ i ∈ range (NL * NL), ∑ i_1 ∈ range NL, ∑ j ∈ range NL, f (i / NL) (i % NL) i_1 j
  exact (sum_range_div_mod NL NL fun p q => ∑ r ∈ range NL, ∑ s ∈ range NL, f p q r s).symm
theorem S4ps {Y : ℕ → ℕ → ℕ → ℕ → ℝ} (h : psd N2 fun i j => Y (i/NL) (i%NL) (j/NL) (j%NL)) (v : ℕ → ℕ → Fock) : 0 ≤ S4 fun p q r s => Y p q r s * inner ℝ (v p q) (v r s) := by
  rw [S4fl]; /-> ⊢ 0 ≤ ∑ i ∈ range N2, ∑ j ∈ range N2, Y (i / NL) (i % NL) (j / NL) (j % NL) * inner ℝ (v (i / NL) (i % NL)) (v (j / NL) (j % NL)) -/ exact Fock.sum_inner_nonneg h _
theorem S4le {f g} (h : 0 ≤ S4 f) (e : ∀ p < NL, ∀ q < NL, ∀ r < NL, ∀ s < NL, f p q r s = g p q r s) : 0 ≤ S4 g := h.trans_eq (S4cg e)
theorem S4ad {f g} (h : 0 ≤ S4 f) (k : 0 ≤ S4 g) : 0 ≤ S4 fun p q r s => f p q r s + g p q r s := (add_nonneg h k).trans_eq (S4add _ _)
theorem S4z {f g} (h : S4 f = S4 g) : 0 ≤ S4 fun p q r s => -1 * f p q r s + g p q r s := by rw [← S4add, ← S4mul, h]; /-> ⊢ 0 ≤ -1 * S4 g + S4 g -/ simp
open Fock in
theorem sos (H : Sos.Facts) (HB : Pb.Facts) {e} (he : e < 2) (f : ℕ → Space → ℝ) (hf : ∀ p, Rapid (f p)) (hS : ∀ p < NL, ∀ q < NL, ∫ x, f p x * f q x = sS e p q) (Ψ : Fock) (n : inner ℝ Ψ Ψ = 1) :
    ∑ p ∈ range NL, ∑ q ∈ range NL, sla e p q * (∑ σ ∈ range 2, inner ℝ (destroy σ (f p) Ψ) (destroy σ (f q) Ψ)) - sco e ≤
    1/2 * S4 fun p q r s => pB e (p*NL+q) (r*NL+s) * ∑ σ ∈ range 2, ∑ τ ∈ range 2, inner ℝ (destroy τ (f q) (destroy σ (f p) Ψ)) (destroy τ (f s) (destroy σ (f r) Ψ)) := by
  have bl : Blk N2 8 pb pp pz2 pm := HB.1
  have Y (y) (hy : y < 3) := S4ps (Y := sY y e) (by
    --> y : ℕ;  hy : y < 3  ⊢ psd N2 fun i j => sY y e (i / NL) (i % NL) (j / NL) (j % NL)
    simp only [sY, Nat.div_add_mod']
    --> ⊢ psd N2 fun i j => sY2 y e i j
    exact bl.psd (fun i _ j _ => by unfold sY2; by_cases h : pb i = pb j <;> simp [h]) (H.1 y hy e he))
  --> Y : ∀ y < 3, ∀ (v : ℕ → ℕ → Fock), 0 ≤ S4 fun p q r s => sY y e p q r s * inner ℝ (v p q) (v r s)
  have R := S4ps (Y := fun p q r s => sR e p q r s + sR e q p s r) (bl.psd (A := sR2 e) (H.2.1 e he) (H.2.2.1 e he))
  --> R : ∀ (v : ℕ → ℕ → Fock), 0 ≤ S4 fun p q r s => (sR e p q r s + sR e q p s r) * inner ℝ (v p q) (v r s)
  obtain ⟨g, hg⟩ : ∃ g : ℕ → ℕ → ℕ → ℝ, ∀ σ p q, inner ℝ (destroy σ (f p) Ψ) (destroy σ (f q) Ψ) = g σ p q := ⟨_, fun _ _ _ => rfl⟩
  obtain ⟨D, hD⟩ : ∃ D : ℕ → ℕ → ℕ → ℕ → ℕ → ℕ → ℕ → ℕ → ℝ, ∀ a b c d p q r s, inner ℝ (destroy b (f q) (destroy a (f p) Ψ)) (destroy d (f s) (destroy c (f r) Ψ)) = D a b c d p q r s := ⟨_, fun _ _ _ _ _ _ _ _ => rfl⟩
  have g1 (σ p q) : g σ p q = g σ q p := by rw [← hg, ← hg, real_inner_comm]
  have D1 (a b c d p q r s) : D a b c d p q r s = -D a b d c p q s r := by rw [← hD, ← hD, destroy_destroy d c, inner_neg_right]
  have D2 (a b c d p q r s) : D a b c d p q r s = D c d a b r s p q := by rw [← hD, ← hD, real_inner_comm]
  have D3 (a b p q r s) : D a b a b p q r s = D b a b a q p s r := by rw [D1, D2, D1, D2, neg_neg]
  have ic (σ p) (v w : Fock) : inner ℝ v (create σ (f p) w) = inner ℝ (destroy σ (f p) v) w := by rw [real_inner_comm, inner_create, real_inner_comm]
  have dc (σ τ p q v) := destroy_create σ τ v (hf p) (hf q)
  --> dc : ∀ (σ τ p q : ℕ) (v : Fock), (destroy σ (f p)) ((create τ (f q)) v) = (if σ = τ then ∫ (y : Space), f p y * f q y else 0) • v - (create τ (f q)) ((destroy σ (f p)) v)
  let Γ p q r s := ∑ σ ∈ range 2, ∑ τ ∈ range 2, D σ τ σ τ p q r s
  let γ p q := ∑ σ ∈ range 2, g σ p q
  have s2 (f : ℕ → ℝ) : ∑ i ∈ range 2, f i = f 0 + f 1 := by simp [sum_range_succ]
  have P : 0 ≤ S4 fun p q r s => sR e p q r s * Γ p q r s := by
    have k (σ τ) := R fun p q => destroy τ (f q) (destroy σ (f p) Ψ)
    --> k : ∀ (σ τ : ℕ), 0 ≤ S4 fun p q r s => (sR e p q r s + sR e q p s r) * inner ℝ ((destroy τ (f q)) ((destroy σ (f p)) Ψ)) ((destroy τ (f s)) ((destroy σ (f r)) Ψ))
    have a : 0 ≤ S4 fun p q r s => sR e p q r s * Γ p q r s + sR e q p s r * Γ q p s r := S4le (S4ad (S4ad (k 0 0) (k 0 1)) (S4ad (k 1 0) (k 1 1))) fun p _ q _ r _ s _ => by
      --> p : ℕ;  x✝³ : p < NL;  q : ℕ;  x✝² : q < NL;  r : ℕ;  x✝¹ : r < NL;  s : ℕ;  x✝ : s < NL  ⊢ (long)
      simp only [hD, Γ, s2, D3 _ _ q p s r]; /-> ⊢ (sR e p q r s + sR e q p s r) * D 0 0 0 0 p q r s + (sR e p q r s + sR e q p s r) * D 0 1 0 1 p q r s + ((sR e p q r s + sR e q p s r) * D 1 0 1 0 p q r s + (sR e p q r s + sR e q p s r) * D 1 1 1 1 p q r s) = sR e p q r s * (D 0 0 0 0 p q r s + D 0 1 0 1 p q r s + (D 1 0 1 0 p q r s + D 1 1 1 1 p q r s)) + sR e q p s r * (D 0 0 0 0 p q r s + D 1 0 1 0 p q r s + (D 0 1 0 1 p q r s + D 1 1 1 1 p q r s)) -/ ring
    rw [← S4add] at a
    --> a : 0 ≤ (S4 fun p q r s => sR e p q r s * Γ p q r s) + S4 fun p q r s => sR e q p s r * Γ q p s r
    have := (S4a fun p q r s => sR e p q r s * Γ p q r s).trans (S4c _)
    --> this : (S4 fun p q r s => sR e p q r s * Γ p q r s) = S4 fun p q r s => sR e q p s r * Γ q p s r
    linarith
  have Q : 0 ≤ S4 fun p q r s => sY 0 e p q r s * (4*sS e p r*sS e q s - 2*sS e p s*sS e q r - 2*sS e q s*γ p r - 2*sS e p r*γ q s + sS e q r*γ p s + sS e p s*γ q r + Γ p q r s) := by
    have k (σ τ) := Y 0 (by simp) fun p q => create σ (f p) (create τ (f q) Ψ)
    --> k : ∀ (σ τ : ℕ), 0 ≤ S4 fun p q r s => sY 0 e p q r s * inner ℝ ((create σ (f p)) ((create τ (f q)) Ψ)) ((create σ (f r)) ((create τ (f s)) Ψ))
    refine S4le (S4ad (S4ad (k 0 0) (k 0 1)) (S4ad (k 1 0) (k 1 1))) fun p hp q hq r hr s hs => ?_
    --> p : ℕ;  hp : p < NL;  q : ℕ;  hq : q < NL;  r : ℕ;  hr : r < NL;  s : ℕ;  hs : s < NL  ⊢ (long)
    simp only [inner_create]
    simp only [dc, map_sub, map_smul, inner_sub_right, inner_smul_right, if_true, zero_ne_one, one_ne_zero, if_false, zero_mul, mul_zero, hS, hp, hq, hr, hs]
    simp only [ic, hD, hg, n, Γ, γ, s2, g1 _ r, g1 _ s, D2 _ _ _ _ r s]; ring
  let E (σ τ p q) := create τ (f q) (destroy σ (f p) Ψ)
  have EE (a b c d p q r s) (hq : q < NL) (hs : s < NL) : inner ℝ (E a b p q) (E c d r s) = (if b = d then sS e q s else 0) * inner ℝ (destroy a (f p) Ψ) (destroy c (f r) Ψ) - D a d c b p s r q := by
    simp only [E]; /-> ⊢ inner ℝ ((create b (f q)) ((destroy a (f p)) Ψ)) ((create d (f s)) ((destroy c (f r)) Ψ)) = … -/ rw [inner_create, dc, inner_sub_right, inner_smul_right, ic, hD, hS q hq s hs]
  have E1 (a p q) : inner ℝ (E a a p q) Ψ = g a p q := by simp only [E, inner_create, hg]
  have E2 (a p q) : inner ℝ Ψ (E a a p q) = g a p q := by rw [real_inner_comm, E1]
  have G1 : 0 ≤ S4 fun p q r s => sY 1 e p q r s * (sS e q s*γ p r + Γ p s q r - sz e p q*γ r s - sz e r s*γ p q + sz e p q*sz e r s) :=
    S4le (Y 1 (by simp) fun p q => E 0 0 p q + E 1 1 p q - sz e p q • Ψ) fun p hp q hq r hr s hs => by
      --> p : ℕ;  hp : p < NL;  q : ℕ;  hq : q < NL;  r : ℕ;  hr : r < NL;  s : ℕ;  hs : s < NL
      --> ⊢ sY 1 e p q r s * inner ℝ (E 0 0 p q + E 1 1 p q - sz e p q • Ψ) (E 0 0 r s + E 1 1 r s - sz e r s • Ψ) = sY 1 e p q r s * (sS e q s * γ p r + Γ p s q r - sz e p q * γ r s - sz e r s * γ p q + sz e p q * sz e r s)
      simp only [inner_sub_left, inner_sub_right, inner_add_left, inner_add_right, real_inner_smul_left, inner_smul_right, EE, hq, hs, E1, E2, n, hg, Γ, γ, s2, D1 _ _ _ _ p s q r, if_true, zero_ne_one, one_ne_zero, if_false]; ring
  have G3 : 0 ≤ S4 fun p q r s => sY 2 e p q r s * (3*sS e q s*γ p r - 2*Γ p s r q - Γ p s q r) := by
    have k := Y 2 (by simp)
    --> k : ∀ (v : ℕ → ℕ → Fock), 0 ≤ S4 fun p q r s => sY 2 e p q r s * inner ℝ (v p q) (v r s)
    refine S4le (S4ad (k fun p q => E 0 0 p q - E 1 1 p q) (S4ad (S4ad (k (E 0 1)) (k (E 0 1))) (S4ad (k (E 1 0)) (k (E 1 0))))) fun p hp q hq r hr s hs => ?_
    --> p : ℕ;  hp : p < NL;  q : ℕ;  hq : q < NL;  r : ℕ;  hr : r < NL;  s : ℕ;  hs : s < NL
    --> ⊢ sY 2 e p q r s * inner ℝ (E 0 0 p q - E 1 1 p q) (E 0 0 r s - E 1 1 r s) + (sY 2 e p q r s * inner ℝ (E 0 1 p q) (E 0 1 r s) + sY 2 e p q r s * inner ℝ (E 0 1 p q) (E 0 1 r s) + (sY 2 e p q r s * inner ℝ (E 1 0 p q) (E 1 0 r s) + sY 2 e p q r s * inner ℝ (E 1 0 p q) (E 1 0 r s))) = …
    simp only [inner_sub_left, inner_sub_right, EE, hq, hs, hg, Γ, γ, s2, D1 _ _ _ _ p s q r, if_true, zero_ne_one, one_ne_zero, if_false]; ring
  simp only [hD, hg]
  --> ⊢ ∑ x ∈ range NL, ∑ x_1 ∈ range NL, sla e x x_1 * ∑ x_2 ∈ range 2, g x_2 x x_1 - sco e ≤ 1 / 2 * S4 fun p q r s => pB e (p * NL + q) (r * NL + s) * ∑ x ∈ range 2, ∑ x_1 ∈ range 2, D x x_1 x x_1 p q r s
  have L : ∑ p ∈ range NL, ∑ q ∈ range NL, sla e p q * γ p q = S4 fun p q r s => ((2*sY 0 e p r q s+2*sY 0 e r p s q-sY 0 e p r s q-sY 0 e r p q s-sY 1 e p r q s-3*sY 2 e p r q s)*sS e r s+(sY 1 e p q r s+sY 1 e r s p q)*sz e r s) * γ p q := by simp only [sla, S4, sum_mul]
  have C : sco e = S4 fun p q r s => sY 0 e p q r s*(4*sS e p r*sS e q s-2*sS e p s*sS e q r)+sY 1 e p q r s*(sz e p q*sz e r s) := rfl
  change ∑ p ∈ range NL, ∑ q ∈ range NL, sla e p q * γ p q - _ ≤ 1/2 * S4 fun p q r s => _ * Γ p q r s
  --> ⊢ ∑ p ∈ range NL, ∑ q ∈ range NL, sla e p q * γ p q - sco e ≤ 1 / 2 * S4 fun p q r s => pB e (p * NL + q) (r * NL + s) * Γ p q r s
  rw [L, C, ← sub_nonneg, show ∀ a b c : ℝ, a - (b-c) = a + (-1*b+c) by intros; /-> a✝ b✝ c✝ : ℝ  ⊢ a✝ - (b✝ - c✝) = a✝ + (-1 * b✝ + c✝) -/ ring]
  --> ⊢ 0 ≤ (1 / 2 * …) + ((-1 * S4 fun p q r s => ((2 * sY 0 e p r q s + 2 * sY 0 e r p s q - sY 0 e p r s q - sY 0 e r p q s - sY 1 e p r q s - 3 * sY 2 e p r q s) * sS e r s + (sY 1 e p q r s + sY 1 e r s p q) * sz e r s) * γ p q) + S4 fun p q r s => sY 0 e p q r s * (4 * sS e p r * sS e q s - 2 * sS e p s * sS e q r) + sY 1 e p q r s * (sz e p q * sz e r s))
  simp only [S4mul, S4add]
  --> ⊢ 0 ≤ S4 fun p q r s => 1 / 2 * (pB e (p * NL + q) (r * NL + s) * Γ p q r s) + (-1 * (… * γ p q) + (… + …))
  have x1 := S4z (S4b fun p q r s => (-2*sY 0 e p q r s + sY 1 e p q r s + 3*sY 2 e p q r s) * sS e q s * γ p r)
  --> x1 : 0 ≤ S4 fun p q r s => -1 * ((-2 * sY 0 e p q r s + sY 1 e p q r s + 3 * sY 2 e p q r s) * sS e q s * γ p r) + (-2 * sY 0 e p r q s + sY 1 e p r q s + 3 * sY 2 e p r q s) * sS e r s * γ p q
  have x2 := S4z (((S4a fun p q r s => -2*sY 0 e p q r s * sS e p r * γ q s).trans (S4c _)).trans (S4b _))
  --> x2 : 0 ≤ S4 fun p q r s => -1 * (-2 * sY 0 e p q r s * sS e p r * γ q s) + -2 * sY 0 e r p s q * sS e r s * γ p q
  have x3 := S4z ((S4c fun p q r s => sY 0 e p q r s * sS e q r * γ p s + (sY 1 e p q r s - sY 2 e p q r s) * Γ p s q r).trans (S4b _))
  --> x3 : 0 ≤ S4 fun p q r s => -1 * (sY 0 e p q r s * sS e q r * γ p s + (sY 1 e p q r s - sY 2 e p q r s) * Γ p s q r) + (sY 0 e p r s q * sS e r s * γ p q + (sY 1 e p r s q - sY 2 e p r s q) * Γ p q r s)
  have x4 := S4z ((S4a fun p q r s => sY 0 e p q r s * sS e p s * γ q r).trans (S4b _))
  --> x4 : 0 ≤ S4 fun p q r s => -1 * (sY 0 e p q r s * sS e p s * γ q r) + sY 0 e r p q s * sS e r s * γ p q
  have x5 := S4z (((S4b fun p q r s => -2*sY 2 e p q r s * Γ p s r q).trans (S4c _)).trans (S4b _))
  --> x5 : 0 ≤ S4 fun p q r s => -1 * (-2 * sY 2 e p q r s * Γ p s r q) + -2 * sY 2 e p s r q * Γ p q r s
  have x6 := S4z ((((S4b fun p q r s => -sY 1 e p q r s * sz e p q * γ r s).trans (S4a _)).trans (S4c _)).trans (S4b _))
  --> x6 : 0 ≤ S4 fun p q r s => -1 * (-sY 1 e p q r s * sz e p q * γ r s) + -sY 1 e r s p q * sz e r s * γ p q
  exact S4le (S4ad (S4ad (S4ad P Q) (S4ad G1 G3)) (S4ad (S4ad (S4ad x1 x2) x3) (S4ad (S4ad x4 x5) x6))) fun p _ q _ r _ s _ => by unfold sR; /-> p : ℕ;  x✝³ : p < NL;  q : ℕ;  x✝² : q < NL;  r : ℕ;  x✝¹ : r < NL;  s : ℕ;  x✝ : s < NL  ⊢ (long) -/ ring
theorem pair_atom (H : Sos.Facts) (HB : Pb.Facts) (HG : Pg.Facts) {a} (ha : a < 10) {ψ : Config 70 → ℝ} (hψ : Test ψ) (hP : Pauli 35 ψ) (n : ∫ x, ψ x^2 = 1) :
    ∑ p ∈ range NL, ∑ q ∈ range NL, sla (el a) p q * (∑ σ ∈ range 2, spinRdm₁ 35 ψ σ (af (lix a p)) (af (lix a q))) - sco (el a) ≤ ∑ i, ∑ j ∈ Iio i, ∫ x, Ua a (x i) (x j) * ψ x^2 := by
  have he := HB.2.2.2.2.1.2 a ha
  --> he : el a < 2
  have r : Rapid ψ := by fun_prop
  have k := sos H HB he (fun p => af (lix a p)) (fun _ => rapid_af _) (fun p hp q hq => by
    --> p : ℕ;  hp : p < NL;  q : ℕ;  hq : q < NL
    --> ⊢ ∫ (x : Space), af (lix a p) x * af (lix a q) x = sS (el a) p q
    simp only [sS, ov_eq, af_lf HB ha, af_lf HB (show el a < 10 by omega), hp, hq, H.2.2.2.1 _ he, integral_sub_right_eq_self fun x => lf (el a) p x * lf (el a) q x]) (Fock.embed 35 ψ) (by rw [Fock.inner_embed hP r r, ← n]; /-> ⊢ ∫ (x : Config 70), ψ x * ψ x = ∫ (x : Config 70), ψ x ^ 2 -/ simp only [sq])
  simp only [Fock.inner_destroy₁ _ hP r (rapid_af _) (rapid_af _), Fock.inner_destroy₂ _ _ hP r (rapid_af _) (rapid_af _) (rapid_af _) (rapid_af _), S4fl, Nat.div_add_mod'] at k
  --> k : ∑ x ∈ range NL, ∑ x_1 ∈ range NL, sla (el a) x x_1 * ∑ x_2 ∈ range 2, spinRdm₁ 35 ψ x_2 (af (lix a x)) (af (lix a x_1)) - sco (el a) ≤ 1 / 2 * ∑ x ∈ range N2, ∑ x_1 ∈ range N2, pB (el a) x x_1 * ∑ x_2 ∈ range 2, ∑ x_3 ∈ range 2, spinRdm₂ 35 ψ x_2 x_3 (af (lix a (x / NL))) (af (lix a (x % NL))) (af (lix a (x_1 / NL))) (af (lix a (x_1 % NL)))
  refine k.trans ?_
  --> ⊢ 1 / 2 * ∑ x ∈ range N2, ∑ x_1 ∈ range N2, pB (el a) x x_1 * ∑ x_2 ∈ range 2, ∑ x_3 ∈ range 2, spinRdm₂ 35 ψ x_2 x_3 (af (lix a (x / NL))) (af (lix a (x % NL))) (af (lix a (x_1 / NL))) (af (lix a (x_1 % NL))) ≤ …
  have l (σ τ) := lift_pairs (I := range N2) (M := pB (el a)) (f := fun i => af (lix a (i/NL))) (g := fun i => af (lix a (i%NL))) σ τ hP hψ (Ua_w HB a 0 1) (fun _ _ => ⟨rapid_af _, rapid_af _⟩) fun u hu _ => by simpa only [quad_pair] using pair_baz HB HG ha hu
  --> l : ∀ (σ τ : ℕ), ∑ a_1 ∈ range N2, ∑ b ∈ range N2, pB (el a) a_1 b * spinRdm₂ 35 ψ σ τ (af (lix a (a_1 / NL))) (af (lix a (a_1 % NL))) (af (lix a (b / NL))) (af (lix a (b % NL))) ≤ ∑ i with spin 35 i = σ, ∑ j with spin 35 j = τ ∧ j ≠ i, ∫ (x : Config 70), Ua a (![x i, x j] 0) (![x i, x j] 1) * ψ x ^ 2
  have s := sum_pairs_by_spin 35 fun i j => ∫ x, Ua a (x i) (x j) * ψ x^2
  --> s : ∑ i, ∑ j < i, ((∫ (x : Config 70), Ua a (x i) (x j) * ψ x ^ 2) + ∫ (x : Config 70), Ua a (x j) (x i) * ψ x ^ 2) = ∑ s ∈ range 2, ∑ t ∈ range 2, ∑ i with spin 35 i = s, ∑ j with spin 35 j = t ∧ j ≠ i, ∫ (x : Config 70), Ua a (x i) (x j) * ψ x ^ 2
  have e (i j) : (∫ x, Ua a (x i) (x j) * ψ x^2) + ∫ x, Ua a (x j) (x i) * ψ x^2 = 2 * ∫ x, Ua a (x i) (x j) * ψ x^2 := by simp only [two_mul, Ua_comm]
  simp only [e, ← mul_sum, Matrix.cons_val_zero, Matrix.cons_val_one] at s l
  --> l : ∀ (σ τ : ℕ), … ≤ ∑ i with spin 35 i = σ, ∑ j with spin 35 j = τ ∧ j ≠ i, ∫ (x : Config 70), Ua a (x i) (x j) * ψ x ^ 2
  --> s : 2 * ∑ i, ∑ i_1 < i, ∫ (x : Config 70), Ua a (x i) (x i_1) * ψ x ^ 2 = …
  simp only [sum_range_succ, sum_range_zero, zero_add, mul_add, sum_add_distrib] at s ⊢
  --> s : … = ((∑ i with spin 35 i = 0, ∑ j with spin 35 j = 0 ∧ j ≠ i, …) + ∑ i with spin 35 i = 1, ∑ j with spin 35 j = 0 ∧ j ≠ i, ∫ (x : Config 70), Ua a (x i) (x j) * ψ x ^ 2) + ((∑ i with spin 35 i = 0, ∑ j with spin 35 j = 1 ∧ j ≠ i, ∫ (x : Config 70), Ua a (x i) (x j) * ψ x ^ 2) + ∑ i with spin 35 i = 1, ∑ j with spin 35 j = 1 ∧ j ≠ i, ∫ (x : Config 70), Ua a (x i) (x j) * ψ x ^ 2)
  --> ⊢ (long)
  linarith only [s, l 0 0, l 0 1, l 1 0, l 1 1]
end Ad
end
end

-- Module Ob
def Ob.Facts : Prop :=
  (((0 : ℝ) < (Numerics.«oS»)) ∧ ((0 : ℝ) ≤ Numerics.«ode»)) ∧
  ((∀ «i» : ℕ, «i» < (Numerics.«NA» + Numerics.«NP») → (((Numerics.«zb» «i») < (2 : ℕ)) ∧ (((Numerics.«zp» «i») < (Numerics.«zs» (Numerics.«zb» «i»))) ∧ ((Numerics.«zm» (Numerics.«zb» «i») (Numerics.«zp» «i»)) = … (the rest restates the numerics in Lean)
section
open QM Real Finset Numerics
noncomputable section
namespace Ad
def ph (m : ℕ) : Space → ℝ := ∑ j ∈ range NP, oL m j • af j
theorem tph (m) : Trial (ph m) := f_mem isSubspace_trial _ _ trial_af
def Ph (c : ℕ → ℝ) : Space → ℝ := ∑ m ∈ range NP, c m • ph m
theorem tPh (c) : Trial (Ph c) := f_mem isSubspace_trial _ _ tph
theorem fOv : IsForm (Trial (E := Space)) fun f g => ∫ x, f x * g x := by
  simpa using isForm_potential (X := Space) (W := fun _ => 1) (by fun_prop)
theorem yPh (c : ℕ → ℝ) (i : ℕ) : yy (Ph c) i = ∑ m ∈ range NP, c m * oE m i := by
  refine (fOv.symm _ _ (trial_af i) (tPh c)).trans ((f_sum fOv NP c tph (trial_af i)).trans (sum_congr rfl fun m _ => congrArg _ ?_))
  --> m : ℕ;  x✝ : m ∈ range NP  ⊢ ∫ (x : Space), ph m x * af i x = oE m i
  simp only [oE, ov_eq]; /-> ⊢ ∫ (x : Space), ph m x * af i x = ∑ x ∈ range NP, oL m x * ∫ (x_1 : Space), af x x_1 * af i x_1 -/ exact f_sum fOv NP _ trial_af (trial_af i)
theorem ylin (t : ℝ) (c : ℕ → ℝ) {u} (hu : Trial u) : yy (t • Ph c + u) = fun i => t * (∑ m ∈ range NP, c m * oE m i) + 1 * yy u i := by
  ext i; rw [← yPh, one_mul]; /-> i : ℕ  ⊢ yy (t • Ph c + u) i = t * yy (Ph c) i + yy u i -/ exact fOv.linear _ (trial_af i) t _ _ (tPh c) hu
theorem QPh {Q} (h : IsForm (Trial (E := Space)) Q) {A : ℕ → ℕ → ℝ} (e : ∀ i j, A i j = Q (af i) (af j)) (c : ℕ → ℝ) :
    Q (Ph c) (Ph c) = quad NP (fun a b => ∑ i ∈ range NP, oL a i * ∑ j ∈ range NP, oL b j * A i j) c := by
  rw [Ph, h.expand fun i _ => tph i]
  --> ⊢ ∑ i ∈ range NP, ∑ j ∈ range NP, c i * Q (ph i) (ph j) * c j = …
  refine quad_congr (fun a _ b _ => ?_) c
  --> a : ℕ;  x✝¹ : a < NP;  b : ℕ;  x✝ : b < NP
  --> ⊢ Q (ph a) (ph b) = ∑ i ∈ range NP, oL a i * ∑ j ∈ range NP, oL b j * A i j
  rw [ph, ph, h.expand fun i _ => trial_af i]; simp only [e, mul_sum]
  --> ⊢ ∑ i ∈ range NP, ∑ j ∈ range NP, oL a i * Q (af i) (af j) * oL b j = ∑ x ∈ range NP, ∑ i ∈ range NP, oL a x * (oL b i * Q (af x) (af i))
  exact sum_congr rfl fun _ _ => sum_congr rfl fun _ _ => by ring
theorem Tlin (t : ℝ) (c : ℕ → ℝ) {u} (hu : Trial u) : TK (t • Ph c + u) (t • Ph c + u) = t^2 * quad NP oK c + t * ∑ m ∈ range NP, c m * (2*TK (ph m) u) + TK u u := by
  rw [f_two fTK t (tPh c) hu, QPh fTK ki_eq, Ph, f_sum fTK _ _ tph hu]
  --> ⊢ t ^ 2 * quad NP (fun a b => ∑ i ∈ range NP, oL a i * ∑ j ∈ range NP, oL b j * ki i j) c + 2 * t * ∑ i ∈ range NP, c i * TK (ph i) u + TK u u = …
  simp only [mul_left_comm _ (2:ℝ), ← mul_sum]; unfold oK oKh; /-> ⊢ … = t ^ 2 * quad NP (fun a b => ∑ i ∈ range NP, oL a i * ∑ j ∈ range NP, oL b j * ki i j) c + 2 * (t * ∑ i ∈ range NP, c i * TK (ph i) u) + TK u u -/ ring
theorem quad_Mb (k : ℕ) (x : ℕ → ℝ) : quad (zs k) (fun t u => Mz (zm k t) (zm k u)) x = quad (zs k) (Mb k) x := by
  have := quad_congr (n := zs k) (A := fun t u => Mz (zm k t) (zm k u) + Mz (zm k u) (zm k t)) (B := fun t u => Mb k t u + Mb k u t) (by unfold Mb; grind) x
  --> this : quad (zs k) (fun t u => Mz (zm k t) (zm k u) + Mz (zm k u) (zm k t)) x = quad (zs k) (fun t u => Mb k t u + Mb k u t) x
  rw [quad_add, quad_add, quad_transpose (A := Mb k), quad_transpose (A := fun t u => Mz (zm k t) (zm k u))] at this
  --> this : quad (zs k) (fun t u => Mz (zm k t) (zm k u)) x + quad (zs k) (fun t u => Mz (zm k t) (zm k u)) x = quad (zs k) (Mb k) x + quad (zs k) (Mb k) x
  linarith
theorem GM_eq {k b i : ℕ} (hb : b < zs k) (hi : i < zs k) : GM k b i = ∑ j : Fin (zs k), Gb k b j * Mb k i j := by
  rw [GM, if_pos ⟨hb, hi⟩, ← Finset.sum_range fun j => Gb k b j * Mb k i j]
  --> ⊢ ∑ j ∈ range (i + 1), Gb k b j * Mb k i j = ∑ i_1 ∈ range (zs k), Gb k b i_1 * Mb k i i_1
  exact sum_subset (range_subset_range.2 hi) fun j _ h => by rw [show Mb k i j = 0 by unfold Mb; grind, mul_zero]
theorem one_body (H : Ob.Facts) (HB : Baz.Facts) (HR : Rad.Facts) (HF : Fer.Facts) {u : Space → ℝ} (hu : Trial u) :
    0 ≤ (1-120*et0) * TK u u - (∫ x, Wt x * u x^2) + quad NA (fun i j => Lam i j + Fil i j) (yy u) := by
  obtain ⟨⟨s0, d0⟩, bl, zG, zM, hp, -⟩ := H
  --> s0 : 0 < oS;  d0 : 0 ≤ ode
  --> bl : (∀ i < NA + NP, zb i < 2 ∧ zp i < zs (zb i) ∧ zm (zb i) (zp i) = i) ∧ ∀ k < 2, ∀ t < zs k, zm k t < NA + NP ∧ zb (zm k t) = k ∧ zp (zm k t) = t
  --> zG : ∀ i < NA + NP, ∀ j < NA + NP, zb i = zb j ∨ Gz i j = 0
  --> zM : ∀ i < NA + NP, ∀ j < NA + NP, zb i = zb j ∨ Mz i j = 0
  --> hp : ∀ k < 2, psd (zs k) fun a b => ode * Gb k a b + ∑ i ∈ range (zs k), Gb k a i * GM k b i - if a = b then 1e-36 else 0
  replace bl : Blk (NA+NP) 2 zb zp zs zm := bl
  let c m := 2*TK (ph m) u
  obtain ⟨z, z1, z2⟩ : ∃ z : ℕ → ℝ, (∀ i < NA, z i = yy u i) ∧ ∀ m, z (NA+m) = c m := ⟨fun i => if i < NA then yy u i else c (i-NA), by simp +contextual, by simp⟩
  have z3 (f : ℕ → ℝ) : ∑ i ∈ range NA, f i * z i = ∑ i ∈ range NA, f i * yy u i := sum_congr rfl fun i h => by rw [z1 i (mem_range.1 h)]
  have tr (t : ℝ) (c) : Trial (t • Ph c + u) := isSubspace_trial.closed _ _ _ (tPh c) hu
  have g (x : ℕ → ℝ) : 2 * ∑ i ∈ range (NA+NP), x i * z i - quad (NA+NP) Gz x ≤ 2*TK u u := by
    have k := cou_trial (g := fun y => ∑ i ∈ range NA, x i * af i y) (by fun_prop) (tr (-1) fun m => x (NA+m))
    --> k : (2 * ∫ (x_1 : Space), (∑ i ∈ range NA, x i * af i x_1) * ((-1 • Ph fun m => x (NA + m)) + u) x_1) - (∫ (x_1 : Space) (y : Space), ((∑ i ∈ range NA, x i * af i x_1) * ∑ i ∈ range NA, x i * af i y) / ‖x_1 - y‖) / (4 * π) ≤ ∫ (x_1 : Space), gradSq ((-1 • Ph fun m => x (NA + m)) + u) x_1
    have e (v) (hv : Trial v) : ∫ y, (∑ i ∈ range NA, x i * af i y) * v y = ∑ i ∈ range NA, x i * yy v i := by
      simpa [yy] using f_sum fOv NA x trial_af hv
    have e2 : ∑ i ∈ range NA, x i * ∑ j ∈ range NA, x j * co i j = quad NA co x := by simp only [quad, mul_sum, mul_assoc, mul_comm (co _ _)]
    rw [e _ (tr _ _), ylin _ _ hu, repulsion_sum_sum _ _ _ _ (fun i _ => rapid_af i) (fun i _ => rapid_af i)] at k
    --> k : 2 * ∑ i ∈ range NA, x i * (fun i => -1 * ∑ m ∈ range NP, x (NA + m) * oE m i + 1 * yy u i) i - (∑ i ∈ range NA, x i * ∑ j ∈ range NA, x j * ∫ (x : Space) (y : Space), af i x * af j y / ‖x - y‖) / (4 * π) ≤ …
    simp only [← co_eq, e2] at k
    --> k : 2 * ∑ x_1 ∈ range NA, x x_1 * (-1 * ∑ m ∈ range NP, x (NA + m) * oE m x_1 + 1 * yy u x_1) - quad NA co x / (4 * π) ≤ …
    have T := Tlin (-1) (fun m => x (NA+m)) hu
    --> T : TK ((-1 • Ph fun m => x (NA + m)) + u) ((-1 • Ph fun m => x (NA + m)) + u) = ((-1) ^ 2 * quad NP oK fun m => x (NA + m)) + -1 * ∑ m ∈ range NP, x (NA + m) * (2 * TK (ph m) u) + TK u u
    rw [TK_self] at T
    --> T : (∫ (x_1 : Space), gradSq ((-1 • Ph fun m => x (NA + m)) + u) x_1) / 2 = …
    rw [show quad (NA+NP) Gz x = _ from quad_blk NA NP (fun i j => 1/(4*π)*co i j) oE (fun i j => 2*oK i j) x, quad_mul, quad_mul, sum_range_add, z3]
    --> ⊢ 2 * (∑ i ∈ range NA, x i * yy u i + ∑ x_1 ∈ range NP, x (NA + x_1) * z (NA + x_1)) - (1 / (4 * π) * quad NA co x + 2 * ∑ i ∈ range NA, (∑ a ∈ range NP, x (NA + a) * oE a i) * x i + 2 * quad NP oK fun a => x (NA + a)) ≤ 2 * TK u u
    simp only [neg_mul, one_mul, mul_add, mul_neg, sum_add_distrib, sum_neg_distrib] at k
    --> k : -(2 * ∑ x_1 ∈ range NA, x x_1 * …) + 2 * ∑ x_1 ∈ range NA, x x_1 * yy u x_1 - quad NA co x / (4 * π) ≤ …
    simp only [z2, c, mul_comm (Finset.sum _ _) (x _)]
    --> ⊢ 2 * (∑ i ∈ range NA, x i * yy u i + ∑ x_1 ∈ range NP, x (NA + x_1) * (2 * TK (ph x_1) u)) - (1 / (4 * π) * quad NA co x + 2 * ∑ x_1 ∈ range NA, x x_1 * ∑ a ∈ range NP, x (NA + a) * oE a x_1 + 2 * quad NP oK fun a => x (NA + a)) ≤ 2 * TK u u
    linear_combination k + 2*T
  have m : 0 ≤ ode * (2*TK u u) + quad (NA+NP) Mz z := by
    have (k) (hk : k < 2) := riesz (n := zs k) (G := fun t u => Gz (zm k t) (zm k u)) (M := Mb k) (d := ode) (e := 1e-36) (by norm_num) (psd_congr (hp k hk) fun a ha b hb => by simp only [Finset.sum_range, GM_eq, Gb, ha, hb, Fin.is_lt, and_self, if_true]; try norm_num) fun t => z (zm k t)
    --> this : ∀ k < 2, ∃ c, 0 ≤ ode * (2 * ∑ i ∈ range (zs k), c i * z (zm k i) - quad (zs k) (fun t u => Gz (zm k t) (zm k u)) c) + quad (zs k) (Mb k) fun t => z (zm k t)
    choose! x hx using this
    --> x : ℕ → ℕ → ℝ
    --> hx : ∀ k < 2, 0 ≤ ode * (2 * ∑ i ∈ range (zs k), x k i * z (zm k i) - quad (zs k) (fun t u => Gz (zm k t) (zm k u)) (x k)) + quad (zs k) (Mb k) fun t => z (zm k t)
    refine le_trans ?_ (add_le_add (mul_le_mul_of_nonneg_left (bl.proj zG g x) d0) le_rfl)
    --> ⊢ 0 ≤ ode * ∑ k ∈ range 2, (2 * ∑ t ∈ range (zs k), x k t * z (zm k t) - quad (zs k) (fun t u => Gz (zm k t) (zm k u)) (x k)) + quad (NA + NP) Mz z
    rw [bl.quad zM, mul_sum, ← sum_add_distrib]
    --> ⊢ 0 ≤ ∑ x_1 ∈ range 2, (ode * (2 * ∑ t ∈ range (zs x_1), x x_1 t * z (zm x_1 t) - quad (zs x_1) (fun t u => Gz (zm x_1 t) (zm x_1 u)) (x x_1)) + quad (zs x_1) (fun t u => Mz (zm x_1 t) (zm x_1 u)) fun t => z (zm x_1 t))
    exact sum_nonneg fun k hk => by rw [quad_Mb]; /-> k : ℕ;  hk : k ∈ range 2  ⊢ 0 ≤ ode * (2 * ∑ t ∈ range (zs k), x k t * z (zm k t) - quad (zs k) (fun t u => Gz (zm k t) (zm k u)) (x k)) + quad (zs k) (Mb k) fun t => z (zm k t) -/ exact hx k (mem_range.1 hk)
  rw [show quad (NA+NP) Mz z = _ from quad_blk NA NP Myy Mcy Mcc z, z3, quad_cg z1] at m
  --> m : 0 ≤ ode * (2 * TK u u) + (quad NA Myy (yy u) + 2 * ∑ i ∈ range NA, (∑ a ∈ range NP, z (NA + a) * Mcy a i) * yy u i + quad NP Mcc fun a => z (NA + a))
  simp only [z2] at m
  --> m : 0 ≤ ode * (2 * TK u u) + (quad NA Myy (yy u) + 2 * ∑ x ∈ range NA, (∑ x_1 ∈ range NP, c x_1 * Mcy x_1 x) * yy u x + quad NP Mcc fun a => c a)
  let p i := ∑ m ∈ range NP, c m * oE m i
  have fW := isForm_potential wWt
  --> fW : IsForm Trial fun f g => ∫ (x : Space), Wt x * (f x * g x)
  have Wl (t : ℝ) : ∫ x, Wt x * (t • Ph c + u) x^2 = t^2 * (∫ x, Wt x * (Ph c x * Ph c x)) + 2*t*(∫ x, Wt x * (Ph c x * u x)) + ∫ x, Wt x * u x^2 := by simpa only [sq] using f_two fW t (tPh c) hu
  have a := W_le HR HF (tr (-1) c)
  --> a : ∫ (x : Space), Wt x * (-1 • Ph c + u) x ^ 2 ≤ theta * TK (-1 • Ph c + u) (-1 • Ph c + u) + ∑ a ∈ range 15, Fca a (yy (-1 • Ph c + u))
  have b := Fb_le HB (tr (-ot/oS) c)
  --> b : quad NA Fb (yy ((-ot / oS) • Ph c + u)) ≤ ∫ (x : Space), Wt x * ((-ot / oS) • Ph c + u) x ^ 2
  rw [← Fv_eq HB, Tlin _ _ hu] at a
  --> a : … ≤ theta * ((-1) ^ 2 * quad NP oK c + -1 * ∑ m ∈ range NP, c m * (2 * TK (ph m) u) + TK u u) + quad NA Fv (yy (-1 • Ph c + u))
  rw [Wl, ylin _ _ hu, quad_lin NA _ p] at a b
  --> a : (((-1) ^ 2 * ∫ (x : Space), Wt x * (Ph c x * Ph c x)) + 2 * -1 * ∫ (x : Space), Wt x * (Ph c x * u x)) + ∫ (x : Space), Wt x * u x ^ 2 ≤ … + ((-1) ^ 2 * quad NA Fv p + 1 ^ 2 * quad NA Fv (yy u) + -1 * 1 * ∑ i ∈ range NA, ∑ j ∈ range NA, p i * (Fv i j + Fv j i) * yy u j)
  --> b : (-ot / oS) ^ 2 * quad NA Fb p + 1 ^ 2 * quad NA Fb (yy u) + -ot / oS * 1 * ∑ i ∈ range NA, ∑ j ∈ range NA, p i * (Fb i j + Fb j i) * yy u j ≤ (((-ot / oS) ^ 2 * ∫ (x : Space), Wt x * (Ph c x * Ph c x)) + 2 * (-ot / oS) * ∫ (x : Space), Wt x * (Ph c x * u x)) + ∫ (x : Space), Wt x * u x ^ 2
  have e1 : quad NA Myy (yy u) = oS * quad NA Fb (yy u) - ot * quad NA Fv (yy u) + quad NA (fun i j => Lam i j + Fil i j) (yy u) := by unfold Myy; /-> ⊢ quad NA (fun i j => oS * Fb i j - ot * Fv i j + (Lam i j + Fil i j)) (yy u) = … -/ rw [quad_add, quad_sub, quad_mul, quad_mul]
  have e2 : quad NP Mcc c = ot*theta*(∑ m ∈ range NP, c m * (2*TK (ph m) u)) - ot*theta*quad NP oK c - ot/oS*(∫ x, Wt x * (Ph c x * Ph c x)) + (ot^2/oS*quad NA Fb p - ot*quad NA Fv p) := by
    unfold Mcc oAh oWh
    --> ⊢ quad NP (fun a b => (if a = b then ot * theta else 0) - ot * theta * oK a b - ot / oS * ∑ i ∈ range NP, oL a i * ∑ j ∈ range NP, oL b j * Wm i j + ∑ i ∈ range NA, oE a i * ∑ j ∈ range NA, oE b j * oA i j) c = …
    rw [quad_add, quad_sub, quad_sub, quad_mul, quad_mul, quad_diagonal, ← qconj NA, ← QPh fW Wm_eq, ← mul_sum]
    --> ⊢ ((ot * theta * ∑ i ∈ range NP, c i ^ 2 - ot * theta * quad NP oK c - …) + quad NA oA fun i => ∑ a ∈ range NP, c a * oE a i) = (ot * theta * ∑ m ∈ range NP, c m * (2 * TK (ph m) u) - ot * theta * quad NP oK c - ot / oS * ∫ (x : Space), Wt x * (Ph c x * Ph c x)) + …
    unfold oA; rw [quad_sub, quad_mul, quad_mul]; /-> ⊢ … + ((ot ^ 2 / oS * quad NA Fb …) - ot * quad NA Fv fun i => ∑ a ∈ range NP, c a * oE a i) = … -/ simp only [sq, c, p]
  have e3 : ∑ i ∈ range NA, (∑ a ∈ range NP, c a * Mcy a i) * yy u i = ot/2*(∑ i ∈ range NA, ∑ j ∈ range NA, p i*(Fv i j+Fv j i)*yy u j - ∑ i ∈ range NA, ∑ j ∈ range NA, p i*(Fb i j+Fb j i)*yy u j) := by
    have key (j : ℕ) : ∑ a ∈ range NP, c a * Mcy a j = ∑ i ∈ range NA, p i * oD j i := (dswap _ _ _ _ _).symm
    simp only [key, sum_mul, ← sum_sub_distrib, mul_sum]; rw [sum_comm]
    --> ⊢ ∑ y ∈ range NA, ∑ x ∈ range NA, p y * oD x y * yy u x = ∑ x ∈ range NA, ∑ i ∈ range NA, ot / 2 * (p x * (Fv x i + Fv i x) * yy u i - p x * (Fb x i + Fb i x) * yy u i)
    exact sum_congr rfl fun _ _ => sum_congr rfl fun _ _ => by unfold oD; /-> x✝³ : ℕ;  x✝² : x✝³ ∈ range NA;  x✝¹ : ℕ;  x✝ : x✝¹ ∈ range NA  ⊢ p x✝³ * (ot / 2 * (Fv x✝³ x✝¹ + Fv x✝¹ x✝³ - (Fb x✝³ x✝¹ + Fb x✝¹ x✝³))) * yy u x✝¹ = ot / 2 * (p x✝³ * (Fv x✝³ x✝¹ + Fv x✝¹ x✝³) * yy u x✝¹ - p x✝³ * (Fb x✝³ x✝¹ + Fb x✝¹ x✝³) * yy u x✝¹) -/ ring
  rw [e1, e2, e3] at m
  have t0 : 0 ≤ ot := by unfold ot; /-> ⊢ 0 ≤ 1 + oS -/ positivity
  refine (add_nonneg (add_nonneg m (mul_nonneg t0 (sub_nonneg.2 a))) (mul_nonneg s0.le (sub_nonneg.2 b))).trans_eq ?_
  unfold ode ot; field_simp; ring
end Ad
end
end

-- Module Low
def Low.Facts : Prop :=
  (((0 : ℝ) < (Numerics.«et0»)) ∧ (((Numerics.«qg» (0 : ℕ)) = (0 : ℝ)) ∧ (((Numerics.«qg» (6000 : ℕ)) = (0 : ℝ)) ∧ (∀ «a» : ℕ, «a» < (15 : ℕ) → ((Numerics.«nZ» «a») = (Numerics.«qZ» (Numerics.«el» «a»))))))) ∧
  (∀ «e» : ℕ, «e» < (3 : ℕ) → (∀ «i» : ℕ, «i» < (6000 : ℕ) → ((-(Numerics.«ep»)) ≤ ((Numerics.«qP» «e» (Numerics.«qg» «i») (Numerics.«qg» («i» + (1 : ℕ))) (0 : ℕ)) + (∑ «k» ∈ Finset.range (4 : ℕ), (min (0 : ℝ) (Numerics.«qP» «e» (Numerics.«qg» «i») (Numerics.«qg» («i» + (1 : ℕ))) («k» + (1 : ℕ))))))))) ∧
  True
section
open QM Real Finset Numerics
noncomputable section
namespace Ad
def vq (x : Space) := ∑ a ∈ range 15, ∑ t ∈ range 3, qq (el a) t * softCoulomb (1/√(qw+(qw+pz (qv t)))) ‖x - Rn a‖
def vn (x : Space) := ∑ a ∈ range 15, nZ a / ‖x - Rn a‖
def v1 (x : Space) := vq x - vn x
theorem wv1 : Weight v1 := by unfold v1 vq vn; /-> ⊢ Weight fun x => ∑ a ∈ range 15, ∑ t ∈ range 3, qq (el a) t * softCoulomb (1 / √(qw + (qw + pz (qv t)))) ‖x - Rn a‖ - ∑ a ∈ range 15, nZ a / ‖x - Rn a‖ -/ fun_prop
theorem v1_ge (H : Low.Facts) (HR : Rad.Facts) {u : Space → ℝ} (hu : Test u) : -(15*ep) * (∫ x, u x^2) - (∫ x, Wt x * u x^2) + (1-120*et0) * TK u u ≤ form₁ v1 u u := by
  obtain ⟨⟨e0, g0, g1, hz⟩, h, -⟩ := H
  --> e0 : 0 < et0;  g0 : qg 0 = 0;  g1 : qg 6000 = 0;  hz : ∀ a < 15, nZ a = qZ (el a)
  --> h : ∀ e < 3, ∀ i < 6000, -ep ≤ qP e (qg i) (qg (i + 1)) 0 + ∑ k ∈ range 4, min 0 (qP e (qg i) (qg (i + 1)) (k + 1))
  have w := wv1
  --> w : Weight v1
  have k : ∫ x, (-(15*ep) * u x^2 - Wt x * u x^2 - ∑ a ∈ range 15, et0 * (1/‖x-Rn a‖^2 * u x^2)) ≤ ∫ x, v1 x * u x^2 := by
    refine integral_mono_ae (by fun_prop) (by fun_prop) ?_
    --> ⊢ (fun x => …) ≤ᵐ[volume] fun x => v1 x * u x ^ 2
    filter_upwards [ae_all_iff.2 fun a : ℕ => volume.ae_ne (Rn a)] with x hx
    --> x : Space;  hx : ∀ (i : ℕ), x ≠ Rn i
    --> ⊢ -(15 * ep) * u x ^ 2 - Wt x * u x ^ 2 - ∑ a ∈ range 15, et0 * (1 / ‖x - Rn a‖ ^ 2 * u x ^ 2) ≤ v1 x * u x ^ 2
    simp only [← mul_assoc, ← sum_mul, ← sub_mul]
    --> ⊢ (-(15 * ep) - Wt x - ∑ i ∈ range 15, et0 * (1 / ‖x - Rn i‖ ^ 2)) * u x ^ 2 ≤ v1 x * u x ^ 2
    refine mul_le_mul_of_nonneg_right ?_ (sq_nonneg _)
    --> ⊢ -(15 * ep) - Wt x - ∑ i ∈ range 15, et0 * (1 / ‖x - Rn i‖ ^ 2) ≤ v1 x
    rw [show -(15*ep) = ∑ a ∈ range 15, -ep by simp]
    --> ⊢ ∑ a ∈ range 15, -ep - Wt x - ∑ i ∈ range 15, et0 * (1 / ‖x - Rn i‖ ^ 2) ≤ v1 x
    simp only [v1, vq, vn, Wt, ← sum_sub_distrib]
    --> ⊢ ∑ x_1 ∈ range 15, (-ep - Wr (el x_1) ‖x - Rn x_1‖ - et0 * (1 / ‖x - Rn x_1‖ ^ 2)) ≤ ∑ x_1 ∈ range 15, (∑ t ∈ range 3, qq (el x_1) t * softCoulomb (1 / √(qw + (qw + pz (qv t)))) ‖x - Rn x_1‖ - nZ x_1 / ‖x - Rn x_1‖)
    refine sum_le_sum fun a ha => ?_
    --> a : ℕ;  ha : a ∈ range 15
    --> ⊢ -ep - Wr (el a) ‖x - Rn a‖ - et0 * (1 / ‖x - Rn a‖ ^ 2) ≤ ∑ t ∈ range 3, qq (el a) t * softCoulomb (1 / √(qw + (qw + pz (qv t)))) ‖x - Rn a‖ - nZ a / ‖x - Rn a‖
    rw [mem_range] at ha
    --> ha : a < 15
    have := Minorant.le (g := qg) (x := ‖x-Rn a‖) (((minorant_poles (n := 4) et0 (-qZ (el a)) (.inl e0)).add (.sum (J := 3) fun t _ => minorant_soft (qq (el a) t) (1/√(qw+(qw+pz (qv t)))))).add (.sum (J := 24) fun j _ => minorant_gaussian (a := wb j) (wc (el a) j) (abs_nonneg _))) (h _ (HR.2.2.2.2.2.2.1 a ha)) (by simp) g0.ge (norm_sub_pos_iff.2 (hx a)) (by simp [g0]) (.inl g1)
    --> this : -ep ≤ et0 / ‖x - Rn a‖ ^ 2 + -qZ (el a) / ‖x - Rn a‖ + ∑ j ∈ range 3, qq (el a) j * softCoulomb (1 / √(qw + (qw + pz (qv j)))) ‖x - Rn a‖ + ∑ j ∈ range 24, wc (el a) j * rexp (-wb j * ‖x - Rn a‖ ^ 2)
    rw [hz a ha, Wr]; /-> ⊢ -ep - ∑ j ∈ range 24, wc (el a) j * rexp (-wb j * ‖x - Rn a‖ ^ 2) - et0 * (1 / ‖x - Rn a‖ ^ 2) ≤ … - qZ (el a) / ‖x - Rn a‖ -/ linear_combination this
  rw [integral_sub (by fun_prop) (by fun_prop), integral_sub (by fun_prop) (by fun_prop), integral_finsetSum _ (by intros; fun_prop)] at k
  --> k : ((∫ (a : Space), -(15 * ep) * u a ^ 2) - ∫ (a : Space), Wt a * u a ^ 2) - ∑ i ∈ range 15, ∫ (a : Space), et0 * (1 / ‖a - Rn i‖ ^ 2 * u a ^ 2) ≤ ∫ (x : Space), v1 x * u x ^ 2
  simp only [integral_const_mul] at k
  --> k : ((-(15 * ep) * ∫ (a : Space), u a ^ 2) - ∫ (a : Space), Wt a * u a ^ 2) - ∑ x ∈ range 15, et0 * ∫ (a : Space), 1 / ‖a - Rn x‖ ^ 2 * u a ^ 2 ≤ ∫ (x : Space), v1 x * u x ^ 2
  have s := sum_le_sum (s := range 15) fun a _ => mul_le_mul_of_nonneg_left (hardy hu (Rn a)) e0.le
  --> s : ∑ i ∈ range 15, et0 * ∫ (x : Space), 1 / ‖x - Rn i‖ ^ 2 * u x ^ 2 ≤ ∑ i ∈ range 15, et0 * (4 * ∫ (x : Space), gradSq u x)
  rw [sum_const, card_range, nsmul_eq_mul] at s
  --> s : … ≤ ↑15 * (et0 * (4 * ∫ (x : Space), gradSq u x))
  rw [form₁_self w hu.trial, TK_self]; push_cast at s; /-> s : ∑ i ∈ range 15, et0 * ∫ (x : Space), 1 / ‖x - Rn i‖ ^ 2 * u x ^ 2 ≤ 15 * (et0 * (4 * ∫ (x : Space), gradSq u x))  ⊢ … + (1 - 120 * et0) * ((∫ (x : Space), gradSq u x) / 2) ≤ (∫ (x : Space), gradSq u x) / 2 + ∫ (x : Space), v1 x * u x ^ 2 -/ linarith
theorem enuc_eq : nuclearRepulsion nuclei = enuc := by rw [nuc_eq, nuclearRepulsion_nucleiOf]; /-> ⊢ ∑ a ∈ range 15, ∑ b ∈ range a, nZ a * nZ b / √(∑ k ∈ range 3, (nX a k - nX b k) ^ 2) = enuc -/ rfl
theorem vn_eq (x : Space) : (nuclei.map fun n => n.1 / ‖x - n.2‖).sum = vn x := by rw [nuc_eq, sum_nucleiOf]; /-> ⊢ ∑ a ∈ range 15, (nZ a, !₂[nX a 0, nX a 1, nX a 2]).1 / ‖x - (nZ a, !₂[nX a 0, nX a 1, nX a 2]).2‖ = vn x -/ rfl
theorem pot_ge (HP : Pb.Facts) (HF : Fer.Facts) (x : Config 70) (hx : ∀ i j, i ≠ j → x i ≠ x j) :
    (enuc-qJ/2-70*(1/√(2*π*qw))-0.002415) + ∑ i, v1 (x i) + ∑ a ∈ range 10, ∑ i, ∑ j ∈ Iio i, Ua a (x i) (x j) ≤ (molecule 70 35 nuclei).potential x := by
  have m0 := HP.2.2.1.2.1
  --> m0 : 0 < omu
  have w0 : 0 < qw := by unfold qw; /-> ⊢ 0 < 1 / (2 * omu ^ 2) -/ positivity
  have o := onsager_clouds x (w := fun _ => qw) (fun _ => w0) (range 15 ×ˢ range 3) (fun a => qq (el a.1) a.2) (fun a => Rn a.1) (v := fun a => qw+pz (qv a.2)) fun _ _ => add_pos w0 (pz_pos _)
  --> o : ∑ i, (∑ a ∈ range 15 ×ˢ range 3, qq (el a.1) a.2 * softCoulomb (1 / √(qw + (qw + pz (qv a.2)))) ‖x i - Rn a.1‖ - 1 / √(2 * π * qw)) - (∑ a ∈ range 15 ×ˢ range 3, ∑ b ∈ range 15 ×ˢ range 3, qq (el a.1) a.2 * softCoulomb (1 / √(qw + pz (qv a.2) + (qw + pz (qv b.2)))) ‖Rn a.1 - Rn b.1‖ * qq (el b.1) b.2) / 2 ≤ ∑ i, ∑ j < i, softCoulomb (1 / √(qw + qw)) ‖x i - x j‖
  have e : 1/√(qw+qw) = omu := by rw [show qw+qw = (1/omu)^2 by unfold qw; ring, sqrt_sq (by positivity)]; /-> ⊢ 1 / (1 / omu) = omu -/ simp
  have e2 (m a b) : softCoulomb m ‖Rn a - Rn b‖ = qso m (dis a b) := by rw [softCoulomb_eq_boys, dis_eq]; /-> ⊢ 2 * m / √π * boys 0 (m ^ 2 * ‖Rn a - Rn b‖ ^ 2) = qso m (‖Rn a - Rn b‖ ^ 2) -/ rfl
  simp only [sum_product, e, e2, sum_sub_distrib] at o
  --> o : ∑ x_1, ∑ x_2 ∈ range 15, ∑ x_3 ∈ range 3, qq (el x_2) x_3 * softCoulomb (1 / √(qw + (qw + pz (qv x_3)))) ‖x x_1 - Rn x_2‖ - ∑ x, 1 / √(2 * π * qw) - (∑ x ∈ range 15, ∑ x_1 ∈ range 3, ∑ x_2 ∈ range 15, ∑ x_3 ∈ range 3, qq (el x) x_1 * qso (1 / √(qw + pz (qv x_1) + (qw + pz (qv x_3)))) (dis x x_2) * qq (el x_2) x_3) / 2 ≤ ∑ x_1, ∑ x_2 < x_1, softCoulomb omu ‖x x_1 - x x_2‖
  change ∑ i, vq (x i) - _ - qJ/2 ≤ _ at o
  --> o : ∑ i, vq (x i) - ∑ x, 1 / √(2 * π * qw) - qJ / 2 ≤ ∑ x_1, ∑ x_2 < x_1, softCoulomb omu ‖x x_1 - x x_2‖
  have s := sum_le_sum (s := univ) fun i _ => sum_le_sum (s := Iio i) fun j hj => Ua_sum HP HF (hx i j (mem_Iio.1 hj).ne')
  --> s : ∑ i, ∑ i_1 < i, ∑ a ∈ range 10, Ua a (x i) (x i_1) ≤ ∑ i, ∑ i_1 < i, (1 / ‖x i - x i_1‖ - softCoulomb omu ‖x i - x i_1‖ + 1e-6)
  have c : ∑ i : Fin 70, ∑ j ∈ Iio i, (1e-6:ℝ) = 0.002415 := by
    simp only [sum_const, Fin.card_Iio, ← sum_smul]; rw [show ∑ i : Fin 70, i.val = 2415 by decide]; /-> ⊢ 2415 • 1e-6 = 2415e-6 -/ norm_num
  simp only [sum_add_distrib, sum_sub_distrib, c, sum_comm (t := range 10)] at s
  --> s : ∑ y ∈ range 10, ∑ x_1, ∑ x_2 < x_1, Ua y (x x_1) (x x_2) ≤ ∑ x_1, ∑ x_2 < x_1, 1 / ‖x x_1 - x x_2‖ - ∑ x_1, ∑ x_2 < x_1, softCoulomb omu ‖x x_1 - x x_2‖ + 2415e-6
  simp only [molecule, coulomb, enuc_eq, vn_eq, v1, sum_sub_distrib]
  --> ⊢ … + (∑ x_1, vq (x x_1) - ∑ x_1, vn (x x_1)) + … ≤ ∑ x_1, ∑ j < x_1, 1 / ‖x x_1 - x j‖ - ∑ x_1, vn (x x_1) + enuc
  rw [sum_const, card_univ, Fintype.card_fin, nsmul_eq_mul] at o
  --> o : ∑ i, vq (x i) - ↑70 * (1 / √(2 * π * qw)) - qJ / 2 ≤ ∑ x_1, ∑ x_2 < x_1, softCoulomb omu ‖x x_1 - x x_2‖
  push_cast at o; /-> o : ∑ i, vq (x i) - 70 * (1 / √(2 * π * qw)) - qJ / 2 ≤ ∑ x_1, ∑ x_2 < x_1, softCoulomb omu ‖x x_1 - x x_2‖ -/ linarith only [o, s]
theorem lower_le (H : Low.Facts) (HO : Ob.Facts) (HB : Baz.Facts) (HR : Rad.Facts) (HF : Fer.Facts) (HS : Sos.Facts) (HP : Pb.Facts) (HG : Pg.Facts) : lower ≤ quantity := by
  have R := regular_molecule 70 35 nuclei
  --> R : Regular (molecule 70 35 nuclei)
  refine R.le_groundEnergy_iff_states.2 fun ψ ⟨h1, h2, hP, n⟩ => ?_
  --> ψ : (Fin 70 → Space) → ℝ;  x✝ : (molecule 70 35 nuclei).IsState ψ;  h1 : ContDiff ℝ (↑⊤) ψ
  --> h2 : HasCompactSupport ψ;  hP : (molecule 70 35 nuclei).Allowed ψ
  --> n : ∫ (x : Fin 70 → Space), ψ x ^ 2 = 1  ⊢ lower ≤ (molecule 70 35 nuclei).energy ψ
  have hψ : Test ψ := ⟨h1, h2⟩
  have I {W : Config 70 → ℝ} (h : Weight W) : Integrable fun x => W x * ψ x^2 := by fun_prop
  have w := wv1
  --> w : Weight v1
  have i0 (c : ℝ) := I (W := fun _ => c) (by fun_prop)
  --> i0 : ∀ (c : ℝ), Integrable (fun x => c * ψ x ^ 2) volume
  have i1 (i) (_ : i ∈ univ) := I (W := fun x => v1 (x i)) (by fun_prop)
  --> i1 : ∀ i ∈ univ, Integrable (fun x => v1 (x i) * ψ x ^ 2) volume
  have i2 (a i j) (_ : j ∈ Iio i) := I (Ua_w HP a i j)
  --> i2 : ∀ (a : ℕ) (i j : Fin 70), j ∈ Iio i → Integrable (fun x => Ua a (x i) (x j) * ψ x ^ 2) volume
  have i3 (a i) (_ : i ∈ univ) := integrable_finsetSum _ (i2 a i)
  --> i3 : ∀ (a : ℕ), ∀ i ∈ univ, Integrable (fun a_1 => ∑ i_1 < i, Ua a (a_1 i) (a_1 i_1) * ψ a_1 ^ 2) volume
  have i4 (a) (_ : a ∈ range 10) := integrable_finsetSum _ (i3 a)
  --> i4 : ∀ a ∈ range 10, Integrable (fun a_1 => ∑ i, ∑ i_1 < i, Ua a (a_1 i) (a_1 i_1) * ψ a_1 ^ 2) volume
  have p := integral_mono_ae (((i0 (enuc-qJ/2-70*(1/√(2*π*qw))-0.002415)).fun_add (integrable_finsetSum _ i1)).fun_add (integrable_finsetSum _ i4)) (I R.weight) (ae_distinct.mono fun x hx => by
    --> x : Config 70;  hx : ∀ (i j : Fin 70), i ≠ j → x i ≠ x j
    --> ⊢ (fun i => (enuc - qJ / 2 - 70 * (1 / √(2 * π * qw)) - 2415e-6) * ψ i ^ 2 + ∑ i_1, v1 (i i_1) * ψ i ^ 2 + ∑ i_1 ∈ range 10, ∑ i_2, ∑ i_3 < i_2, Ua i_1 (i i_2) (i i_3) * ψ i ^ 2) x ≤ (fun x => (molecule 70 35 nuclei).potential x * ψ x ^ 2) x
    simp only [← sum_mul, ← add_mul]; /-> ⊢ (… - 2415e-6 + ∑ i, v1 (x i) + ∑ i ∈ range 10, ∑ i_1, ∑ i_2 < i_1, Ua i (x i_1) (x i_2)) * ψ x ^ 2 ≤ … -/ exact mul_le_mul_of_nonneg_right (pot_ge HP HF x hx) (sq_nonneg _))
  --> p : ∫ (x : Config 70), (enuc - qJ / 2 - 70 * (1 / √(2 * π * qw)) - 2415e-6) * ψ x ^ 2 + ∑ i, v1 (x i) * ψ x ^ 2 + ∑ i ∈ range 10, ∑ i_1, ∑ i_2 < i_1, Ua i (x i_1) (x i_2) * ψ x ^ 2 ≤ ∫ (x : Config 70), (molecule 70 35 nuclei).potential x * ψ x ^ 2
  rw [integral_add ((i0 _).fun_add (integrable_finsetSum _ i1)) (integrable_finsetSum _ i4), integral_add (i0 _) (integrable_finsetSum _ i1), integral_const_mul, n, integral_finsetSum _ i1, integral_finsetSum _ i4] at p
  --> p : (… * 1 + ∑ i, ∫ (a : Config 70), v1 (a i) * ψ a ^ 2) + ∑ i ∈ range 10, ∫ (a : Config 70), ∑ i_1, ∑ i_2 < i_1, Ua i (a i_1) (a i_2) * ψ a ^ 2 ≤ …
  simp only [integral_finsetSum _ (i3 _), integral_finsetSum _ (i2 _ _)] at p
  --> p : … + ∑ x ∈ range 10, ∑ x_1, ∑ i < x_1, ∫ (a : Config 70), Ua x (a x_1) (a i) * ψ a ^ 2 ≤ …
  have l (σ) := lift_spin (up := 35) (t := range NA) (M := fun i j => Lam i j + Fil i j) (f := af) (e := -(15*ep)) σ (by simp) hψ w (fun _ _ => rapid_af _) fun u hu => by
    --> σ : ℕ;  u : Space → ℝ;  hu : Test u
    --> ⊢ -(15 * ep) * ∫ (y : Space), u y ^ 2 ≤ form₁ v1 u u + ∑ a ∈ range NA, ∑ b ∈ range NA, (Lam a b + Fil a b) * ((∫ (y : Space), af a y * u y) * ∫ (y : Space), af b y * u y)
    have := one_body HO HB HR HF hu.trial
    --> this : 0 ≤ ((1 - 120 * et0) * TK u u - ∫ (x : Space), Wt x * u x ^ 2) + quad NA (fun i j => Lam i j + Fil i j) (yy u)
    simp only [quad_pair, yy] at this
    --> this : 0 ≤ … + ∑ i ∈ range NA, ∑ j ∈ range NA, (Lam i j + Fil i j) * ((∫ (x : Space), af i x * u x) * ∫ (x : Space), af j x * u x)
    linarith [v1_ge H HR hu]
  --> l : ∀ (σ : ℕ), (↑(spinCount 70 35 σ) * -(15 * ep) * ∫ (x : Config 70), ψ x ^ 2) - ∑ a ∈ range NA, ∑ b ∈ range NA, (Lam a b + Fil a b) * spinRdm₁ 35 ψ σ (af a) (af b) ≤ ∑ i with spin 35 i = σ, ((∫ (x : Config 70), gradSqOf i ψ x) / 2 + ∫ (x : Config 70), v1 (x i) * ψ x ^ 2)
  have f (σ) := (sum_spinRdm₁_mem (up := 35) (M := Fil) (f := af) σ hP hψ.trial.rapid (fun _ _ => rapid_af _) (psd_gram NA (range oNF) fun i k => oPs k i)).2
  --> f : ∀ (σ : ℕ), ∑ a ∈ range NA, ∑ b ∈ range NA, Fil a b * spinRdm₁ 35 ψ σ (af a) (af b) ≤ (∑ a ∈ range NA, ∑ b ∈ range NA, Fil a b * ∫ (y : Space), af a y * af b y) * ∫ (x : Config 70), ψ x ^ 2
  simp only [← ov_eq, n] at f
  --> f : ∀ (σ : ℕ), … ≤ (∑ x ∈ range NA, ∑ x_1 ∈ range NA, Fil x x_1 * ov x x_1) * 1
  have s := sum_le_sum (s := range 10) fun a ha => pair_atom HS HP HG (mem_range.1 ha) hψ hP n
  --> s : ∑ i ∈ range 10, (∑ p ∈ range NL, ∑ q ∈ range NL, sla (el i) p q * ∑ σ ∈ range 2, spinRdm₁ 35 ψ σ (af (lix i p)) (af (lix i q)) - sco (el i)) ≤ ∑ i ∈ range 10, ∑ i_1, ∑ j < i_1, ∫ (x : Config 70), Ua i (x i_1) (x j) * ψ x ^ 2
  have L (y : ℕ → ℕ → ℝ) : ∑ i ∈ range NA, ∑ j ∈ range NA, Lam i j * y i j = ∑ a ∈ range 10, ∑ p ∈ range NL, ∑ q ∈ range NL, sla (el a) p q * y (lix a p) (lix a q) := by
    simp only [Lam, sum_mul, sum_comm (t := range 10)]
    --> ⊢ ∑ y_1 ∈ range 10, ∑ x ∈ range NA, ∑ x_1 ∈ range NA, (if (lps y_1 x < NL ∧ lix y_1 (lps y_1 x) = x) ∧ lps y_1 x_1 < NL ∧ lix y_1 (lps y_1 x_1) = x_1 then sla (el y_1) (lps y_1 x) (lps y_1 x_1) else 0) * y x x_1 = …
    exact sum_congr rfl fun a ha => scat (HS.2.2.2.2.1 a (mem_range.1 ha)) _ y 0
  have s2 (f : ℕ → ℝ) : ∑ i ∈ range 2, f i = f 0 + f 1 := by simp [sum_range_succ]
  have t := add_spins (l 0) (l 1)
  --> t : (↑(spinCount 70 35 0) * -(15 * ep) * ∫ (x : Config 70), ψ x ^ 2) - ∑ a ∈ range NA, ∑ b ∈ range NA, (Lam a b + Fil a b) * spinRdm₁ 35 ψ 0 (af a) (af b) + ((↑(spinCount 70 35 1) * -(15 * ep) * ∫ (x : Config 70), ψ x ^ 2) - ∑ a ∈ range NA, ∑ b ∈ range NA, (Lam a b + Fil a b) * spinRdm₁ 35 ψ 1 (af a) (af b)) ≤ ∑ i, ((∫ (x : Config 70), gradSqOf i ψ x) / 2 + ∫ (x : Config 70), v1 (x i) * ψ x ^ 2)
  simp only [add_mul, sum_add_distrib, L, n, show spinCount 70 35 0 = 35 from rfl, show spinCount 70 35 1 = 35 from rfl] at t
  simp only [s2, mul_add, sum_add_distrib, sum_sub_distrib] at s
  --> s : ∑ x ∈ range 10, ∑ x_1 ∈ range NL, ∑ x_2 ∈ range NL, sla (el x) x_1 x_2 * spinRdm₁ 35 ψ 0 (af (lix x x_1)) (af (lix x x_2)) + ∑ x ∈ range 10, ∑ x_1 ∈ range NL, ∑ x_2 ∈ range NL, sla (el x) x_1 x_2 * spinRdm₁ 35 ψ 1 (af (lix x x_1)) (af (lix x x_2)) - ∑ x ∈ range 10, sco (el x) ≤ …
  rw [energy_eq R.weight hψ.trial, lower]
  --> ⊢ enuc - qJ / 2 - 70 * (1 / √(2 * π * qw)) - 1050 * ep - 2415e-6 - ∑ a ∈ range 10, sco (el a) - 2 * ∑ i ∈ range NA, ∑ j ∈ range NA, Fil i j * ov i j ≤ ∑ i, (∫ (x : Config 70), gradSqOf i ψ x) / (2 * (molecule 70 35 nuclei).mass i) + ∫ (x : Fin 70 → Space), (molecule 70 35 nuclei).potential x * ψ x ^ 2
  simp only [show ∀ i, (molecule 70 35 nuclei).mass i = 1 from fun _ => rfl, mul_one]
  --> ⊢ … ≤ ∑ x, (∫ (x_1 : Config 70), gradSqOf x ψ x_1) / 2 + …
  push_cast at t
  linarith only [t, s, p, f 0, f 1]
end Ad
end
end

-- Module Up
def Up.Facts : Prop :=
  (∀ «i» : ℕ, «i» < (35 : ℕ) → ((0 : ℝ) < (Numerics.«uW» «i» «i»))) ∧
  True
section
open QM Real Finset Numerics
noncomputable section
namespace Ad
def uA (p : ℕ) : Space := !₂[ux p 0, ux p 1, ux p 2]
theorem uA_k (a : ℕ) (k : Fin 3) : uA a k = ux a k := by fin_cases k <;> rfl
def ubf (p : ℕ) : Space → ℝ := gto (ua p) (uA p) 0
theorem ua2 (p q) : 0 < ua p + ua q := add_pos (pz_pos _) (pz_pos _)
theorem tub (p) : Trial (ubf p) := trial_gto (pz_pos _)
def uK (p q : ℕ) := exp (-(ua p*ua q/(ua p+ua q))*∑ k ∈ range 3, (ux p k-ux q k)^2)
theorem qp0 (a A b B) : qm_product a A 0 b B 0 0 = exp (-(a*b/(a+b))*(A-B)^2) := by simp [qm_product, ← xx_eq, xx]
theorem hs0 (p q F) : hermiteSum (ua p) (uA p) 0 (ua q) (uA q) 0 F = uK p q * F ![0,0,0] := by
  simp only [hermiteSum, Pi.zero_apply, zero_add, sum_range_one, qp0, uK, s3, mul_add, exp_add, mul_assoc]; rfl
theorem uS_eq (p q) : ∫ x, ubf p x * ubf q x = uS p q := by
  simp only [ubf, gto_overlap (ua2 p q), Pi.zero_apply, qm_overlap, qp0, prod_mul_distrib, ← exp_sum, ← mul_sum, uS, Finset.sum_range, uA_k]; /-> ⊢ rexp (-(ua p * ua q / (ua p + ua q)) * ∑ i, (ux p ↑i - ux q ↑i) ^ 2) * ∏ x, √(π / (ua p + ua q)) = rexp (-(ua p * ua q / (ua p + ua q)) * ∑ i, (ux p ↑i - ux q ↑i) ^ 2) * √(π / (ua p + ua q)) ^ 3 -/ simp
theorem uH_eq (p q) : form₁ (fun y => -(nuclei.map fun n => n.1 / ‖y - n.2‖).sum) (ubf p) (ubf q) = uH p q := by
  have a := tub p; have b := tub q
  --> a : Trial (ubf p);  b : Trial (ubf q)
  have e (y : Space) : (nuclei.map fun n => n.1 / ‖y - n.2‖).sum = ∑ a ∈ range 15, nZ a * (1/‖y - Rn a‖) := by rw [nuc_eq, sum_nucleiOf]; simp only [mul_one_div]; /-> ⊢ ∑ x ∈ range 15, nZ x / ‖y - !₂[nX x 0, nX x 1, nX x 2]‖ = ∑ x ∈ range 15, nZ x / ‖y - Rn x‖ -/ rfl
  simp only [e]
  --> ⊢ form₁ (fun y => -∑ a ∈ range 15, nZ a * (1 / ‖y - Rn a‖)) (ubf p) (ubf q) = uH p q
  rw [form₁_eq (by fun_prop) a b, uH, sub_eq_add_neg]; congr 1
  --> ⊢ ∑ k, (∫ (x : Space), pd (unit k) (ubf p) x * pd (unit k) (ubf q) x) / 2 = uT p q
  · simp only [ubf, uT, gto_slopes (ua2 p q), Finset.sum_range, Finset.prod_range, uA_k, Fin.val_inj, Pi.zero_apply]
  --> ⊢ ∫ (x : Space), (-∑ a ∈ range 15, nZ a * (1 / ‖x - Rn a‖)) * (ubf p x * ubf q x) = -∑ a ∈ range 15, nZ a * (2 * π / (ua p + ua q) * (rexp (-(ua p * ua q / (ua p + ua q)) * ∑ k ∈ range 3, (ux p k - ux q k) ^ 2) * boys 0 ((ua p + ua q) * ∑ k ∈ range 3, (uX p q k - nX a k) ^ 2)))
  · conv_lhs => simp only [neg_mul, integral_neg, sum_mul, mul_assoc]
    --> ⊢ -∫ (a : Space), ∑ x ∈ range 15, nZ x * (1 / ‖a - Rn x‖ * (ubf p a * ubf q a)) = …
    rw [integral_finsetSum _ (by intros; generalize ubf p = f at a; generalize ubf q = g at b; /-> a✝ : i✝ ∈ range 15;  f : Space → ℝ;  a : Trial f;  g : Space → ℝ;  b : Trial g  ⊢ Integrable (fun a => nZ i✝ * (1 / ‖a - Rn i✝‖ * (f a * g a))) volume -/ fun_prop)]
    --> ⊢ -∑ i ∈ range 15, ∫ (a : Space), nZ i * (1 / ‖a - Rn i‖ * (ubf p a * ubf q a)) = …
    simp only [integral_const_mul, ubf, gto_coulomb (ua2 p q), hs0, hermiteCoulomb_zero, pow_zero, one_mul, uK, s3]; rfl
def uE (p q r s : ℕ) := uso (ui p q + ui r s) (ud p q r s)
theorem uE_eq (p q r s) : ∫ y, ∫ z, (ubf p * ubf q) y * (ubf r * ubf s) z / ‖y-z‖ = uS p q * uS r s * uE p q r s := by
  simp only [Pi.mul_apply, ubf, gto_repulsion (ua2 p q) (ua2 r s), hs0, show (![0,0,0] + ![0,0,0] : Fin 3 → ℕ) = ![0,0,0] by decide, hermiteCoulomb_zero]
  change _ * (_ * (_ * ((-1)^0 * (_ * boys 0 (_ * ud p q r s))))) = uK p q * _ * (uK r s * _) * _
  --> ⊢ 2 * π ^ 2 * √(π / (ua p + ua q + (ua r + ua s))) / ((ua p + ua q) * (ua r + ua s)) * (uK p q * (uK r s * ((-1) ^ 0 * ((-2 * ((ua p + ua q) * (ua r + ua s) / (ua p + ua q + (ua r + ua s)))) ^ 0 * boys 0 ((ua p + ua q) * (ua r + ua s) / (ua p + ua q + (ua r + ua s)) * ud p q r s))))) = uK p q * √(π / (ua p + ua q)) ^ 3 * (uK r s * √(π / (ua r + ua s)) ^ 3) * uE p q r s
  have a := ua2 p q; have b := ua2 r s
  --> a : 0 < ua p + ua q;  b : 0 < ua r + ua s
  unfold uE uso ui
  --> ⊢ … = … * (2 * (1 / √(1 / (ua p + ua q) + 1 / (ua r + ua s))) / √π * boys 0 (ud p q r s / (1 / (ua p + ua q) + 1 / (ua r + ua s))))
  generalize ua p + ua q = x at *; generalize ua r + ua s = y at *
  --> x : ℝ;  a : 0 < x;  y : ℝ;  b : 0 < y
  --> ⊢ 2 * π ^ 2 * √(π / (x + y)) / (x * y) * (uK p q * (uK r s * ((-1) ^ 0 * ((-2 * (x * y / (x + y))) ^ 0 * boys 0 (x * y / (x + y) * ud p q r s))))) = uK p q * √(π / x) ^ 3 * (uK r s * √(π / y) ^ 3) * (2 * (1 / √(1 / x + 1 / y)) / √π * boys 0 (ud p q r s / (1 / x + 1 / y)))
  rw [show ud p q r s/(1/x+1/y) = x*y/(x+y)*ud p q r s by field_simp; ring, show 1/x+1/y = (x+y)/(x*y) by field_simp; /-> ⊢ y + x = x + y -/ ring]
  --> ⊢ … = … * (2 * (1 / √((x + y) / (x * y))) / √π * boys 0 (x * y / (x + y) * ud p q r s))
  generalize boys _ _ = B
  --> B : ℝ
  --> ⊢ … * (uK p q * (uK r s * ((-1) ^ 0 * ((-2 * (x * y / (x + y))) ^ 0 * B)))) = … * (2 * (1 / √((x + y) / (x * y))) / √π * B)
  have c (x : ℝ) (h : 0 < x) : √(π/x)^3 = π/x*(√π/√x) := by rw [pow_succ, sq_sqrt (by positivity), sqrt_div pi_pos.le]
  rw [c x a, c y b, sqrt_div pi_pos.le, sqrt_div (by positivity), sqrt_mul a.le]; /-> ⊢ 2 * π ^ 2 * (√π / √(x + y)) / (x * y) * … = uK p q * (π / x * (√π / √x)) * (uK r s * (π / y * (√π / √y))) * (2 * (1 / (√(x + y) / (√x * √y))) / √π * B) -/ field_simp
theorem uso_eq {w d : ℝ} (a : 0 < w) (b : 0 ≤ d) : uso w d = softCoulomb (1/√w) √d := by
  rw [softCoulomb_eq_boys, uso, div_pow, sq_sqrt a.le, sq_sqrt b]; congr 2; /-> ⊢ d / w = 1 ^ 2 / w * d -/ ring
theorem ug_ge (p q r s) : um p q*um r s*(uQ p q*uP r s-uP p s*uP q r-uP p r*uP q s) * uE p q r s ≤ ug p q r s := by
  simp only [ug, uE]
  --> ⊢ … * uso (ui p q + ui r s) (ud p q r s) ≤ if |um p q * um r s * (uQ p q * uP r s - uP p s * uP q r - uP p r * uP q s)| * ub p q < utol then |um p q * um r s * (uQ p q * uP r s - uP p s * uP q r - uP p r * uP q s)| * ub p q else ufu (um p q * um r s * (uQ p q * uP r s - uP p s * uP q r - uP p r * uP q s)) (ui p q + ui r s) (ud p q r s)
  generalize um p q*um r s*_ = c
  --> c : ℝ
  --> ⊢ c * uso (ui p q + ui r s) (ud p q r s) ≤ if |c| * ub p q < utol then |c| * ub p q else ufu c (ui p q + ui r s) (ud p q r s)
  have a : 0 < ui p q := one_div_pos.2 (ua2 p q)
  have b : 0 < ui r s := one_div_pos.2 (ua2 r s)
  have w0 := add_pos a b
  --> w0 : 0 < ui p q + ui r s
  have d0 : 0 ≤ ud p q r s := by unfold ud; /-> ⊢ 0 ≤ (uX p q 0 - uX r s 0) ^ 2 + (uX p q 1 - uX r s 1) ^ 2 + (uX p q 2 - uX r s 2) ^ 2 -/ positivity
  generalize ud p q r s = d at *
  --> d : ℝ;  d0 : 0 ≤ d
  --> ⊢ c * uso (ui p q + ui r s) d ≤ if |c| * ub p q < utol then |c| * ub p q else ufu c (ui p q + ui r s) d
  split_ifs
  --> h✝ : |c| * ub p q < utol  ⊢ c * uso (ui p q + ui r s) d ≤ |c| * ub p q
  · refine (le_abs_self _).trans ?_
    --> ⊢ |c * uso (ui p q + ui r s) d| ≤ |c| * ub p q
    rw [abs_mul, uso_eq w0 d0]; gcongr
    --> ⊢ |softCoulomb (1 / √(ui p q + ui r s)) √d| ≤ ub p q
    refine (abs_softCoulomb_le (by positivity) _).trans ?_
    --> ⊢ 2 * (1 / √(ui p q + ui r s)) / √π ≤ ub p q
    unfold ub; gcongr; /-> ⊢ ui p q ≤ ui p q + ui r s -/ linarith
  --> h✝ : ¬|c| * ub p q < utol  ⊢ c * uso (ui p q + ui r s) d ≤ ufu c (ui p q + ui r s) d
  generalize ui p q + ui r s = w at *
  --> w : ℝ;  w0 : 0 < w  ⊢ c * uso w d ≤ ufu c w d
  unfold ufu
  --> ⊢ c * uso w d ≤ if d < utiny * w then c * uso w d else if d < ufar * w then c * (erf √(d / w) / √d) else max c (c * uer) / √d
  by_cases h : d < utiny*w
  --> h : d < utiny * w
  · rw [if_pos h]
  --> h : ¬d < utiny * w
  have d1 : 0 < d := by unfold utiny at h; /-> h : ¬d < 137e-9 * w -/ linarith
  rw [if_neg h, uso_eq w0 d0, softCoulomb_eq_erf _ (by positivity), show 1/√w*√d = √(d/w) by rw [sqrt_div d0]; /-> ⊢ 1 / √w * √d = √d / √w -/ ring]
  --> ⊢ c * (erf √(d / w) / √d) ≤ if d < ufar * w then c * (erf √(d / w) / √d) else max c (c * uer) / √d
  split_ifs with k
  --> k : d < ufar * w  ⊢ c * (erf √(d / w) / √d) ≤ c * (erf √(d / w) / √d)
  · rfl
  --> k : ¬d < ufar * w  ⊢ c * (erf √(d / w) / √d) ≤ max c (c * uer) / √d
  rw [← mul_div_assoc]; gcongr
  --> ⊢ c * erf √(d / w) ≤ max c (c * uer)
  rcases le_total 0 c with c0 | c0
  --> c0 : 0 ≤ c
  · exact le_max_of_le_left (mul_le_of_le_one_right c0 (erf_le _))
  --> c0 : c ≤ 0
  · exact le_max_of_le_right (mul_le_mul_of_nonpos_left (erf_mono (le_sqrt_of_sq_le (by rw [le_div_iff₀ w0]; unfold ufar at k; linarith))) c0)
theorem half (n : ℕ) (f : ℕ → ℕ → ℝ) (h : ∀ i j, f i j = f j i) : ∑ i ∈ range n, ∑ j ∈ range n, f i j = ∑ i ∈ range n, (2 * ∑ j ∈ range i, f i j + f i i) := …  -- left out, as it's much like another proof
theorem halfS (n : ℕ) (f : ℕ → ℕ → ℝ) (h : ∀ i j, f i j = f j i) : ∑ i ∈ range n, ∑ j ∈ range n, uS i j * f i j = ∑ i ∈ range n, ∑ j ∈ range (i+1), um i j * f i j := by
  rw [half n _ fun i j => by simp only [h i j, ← uS_eq, mul_comm]]
  --> ⊢ ∑ i ∈ range n, (2 * ∑ j ∈ range i, uS i j * f i j + uS i i * f i i) = …
  refine sum_congr rfl fun i _ => ?_
  --> i : ℕ;  x✝ : i ∈ range n
  --> ⊢ 2 * ∑ j ∈ range i, uS i j * f i j + uS i i * f i i = ∑ j ∈ range (i + 1), um i j * f i j
  rw [sum_range_succ, mul_sum]; congr 1
  --> ⊢ ∑ i_1 ∈ range i, 2 * (uS i i_1 * f i i_1) = ∑ x ∈ range i, um i x * f i x
  · exact sum_congr rfl fun j h => by simp [um, (mem_range.1 h).ne', mul_assoc]
  --> ⊢ uS i i * f i i = um i i * f i i
  · simp [um]
theorem le_upper (H : Up.Facts) : quantity ≤ upper := by
  have O : Orbitals 35 (combine uM ubf uU) := orbitals_of_gramSchmidt (fun p _ => tub p) uS uC uW (fun p _ q _ => uS_eq p q) (fun j _ i _ => by rw [uW]; rfl) (fun i p => by rw [uU]) H.1
  obtain ⟨t, P, n⟩ := occupy_spec (N := 70) O O rfl
  --> t : Trial (occupy 70 35 (combine uM ubf uU) (combine uM ubf uU))
  --> P : Pauli 35 (occupy 70 35 (combine uM ubf uU) (combine uM ubf uU))
  --> n : ∫ (x : Config 70), occupy 70 35 (combine uM ubf uU) (combine uM ubf uU) x ^ 2 = 1
  refine (regular_molecule 70 35 nuclei).groundEnergy_le ((smoothable_pauli 35).admits t P) (by simp [n]) ?_
  --> ⊢ (molecule 70 35 nuclei).energy (occupy 70 35 (combine uM ubf uU) (combine uM ubf uU)) ≤ upper * ∫ (x : Config 70), occupy 70 35 (combine uM ubf uU) (combine uM ubf uU) x ^ 2
  rw [n, mul_one, ← form_self, (elements_molecule 70 35 nuclei).density (P := uP) (Q := uP) (fun p _ => tub p) O O rfl (fun _ _ => rfl) (fun _ _ => rfl)]
  --> ⊢ nuclearRepulsion nuclei + ∑ p ∈ range uM, ∑ q ∈ range uM, (uP p q + uP p q) * form₁ (fun y => -(List.map (fun n => n.1 / ‖y - n.2‖) nuclei).sum) (ubf p) (ubf q) + (∑ p ∈ range uM, ∑ q ∈ range uM, ∑ r ∈ range uM, ∑ s ∈ range uM, ((uP p q + uP p q) * (uP r s + uP r s) - uP p s * uP q r - uP p s * uP q r) * ∫ (y : Space) (z : Space), (ubf p * ubf q) y * (ubf r * ubf s) z / ‖y - z‖) / 2 ≤ upper
  simp only [uH_eq, uE_eq]
  --> ⊢ nuclearRepulsion nuclei + ∑ x ∈ range uM, ∑ x_1 ∈ range uM, (uP x x_1 + uP x x_1) * uH x x_1 + (∑ x ∈ range uM, ∑ x_1 ∈ range uM, ∑ x_2 ∈ range uM, ∑ x_3 ∈ range uM, ((uP x x_1 + uP x x_1) * (uP x_2 x_3 + uP x_2 x_3) - uP x x_3 * uP x_1 x_2 - uP x x_3 * uP x_1 x_2) * (uS x x_1 * uS x_2 x_3 * uE x x_1 x_2 x_3)) / 2 ≤ upper
  refine add_le_add (add_le_add (by rw [nuc_eq, nuclearRepulsion_nucleiOf]; rfl) le_rfl) ?_
  --> ⊢ … ≤ ∑ p ∈ range uM, ∑ q ∈ range (p + 1), urow p q
  have Ps (p q) : uP p q = uP q p := by simp only [uP, mul_comm]
  have Ss (p q) : uS p q = uS q p := by simp only [← uS_eq, mul_comm]
  have E1 (p q r s) : uE p q r s = uE r s p q := by unfold uE ud; /-> ⊢ uso (ui p q + ui r s) ((uX p q 0 - uX r s 0) ^ 2 + (uX p q 1 - uX r s 1) ^ 2 + (uX p q 2 - uX r s 2) ^ 2) = uso (ui r s + ui p q) ((uX r s 0 - uX p q 0) ^ 2 + (uX r s 1 - uX p q 1) ^ 2 + (uX r s 2 - uX p q 2) ^ 2) -/ congr 1 <;> ring
  have E2 (p q r s) : uE p q r s = uE p q s r := by simp only [uE, ud, ui, uX, add_comm]
  let F p q r s := (uQ p q*uP r s-uP p s*uP q r-uP p r*uP q s) * uE p q r s
  have F1 (p q r s) : F p q r s = F r s p q := by simp only [F, uQ, E1 p q, Ps p s, Ps q r, Ps p r, Ps q s]; /-> ⊢ (4 * uP p q * uP r s - uP s p * uP r q - uP r p * uP s q) * uE r s p q = (4 * uP r s * uP p q - uP r q * uP s p - uP r p * uP s q) * uE r s p q -/ ring
  have F2 (p q r s) : F p q r s = F p q s r := by simp only [F, E2 p q r s, Ps r s]; /-> ⊢ (uQ p q * uP s r - uP p s * uP q r - uP p r * uP q s) * uE p q s r = (uQ p q * uP s r - uP p r * uP q s - uP p s * uP q r) * uE p q s r -/ ring
  have e (p q) : ∑ r ∈ range uM, ∑ s ∈ range uM, ((uP p q+uP p q)*(uP r s+uP r s)-uP p s*uP q r-uP p s*uP q r)*(uS p q*uS r s*uE p q r s) = uS p q * ∑ r ∈ range uM, ∑ s ∈ range uM, uS r s * F p q r s := by
    have k (f g : ℕ → ℕ → ℝ) (t : Finset ℕ) (h : ∀ r s, f r s + f s r = g r s + g r s) : ∑ r ∈ t, ∑ s ∈ t, f r s = ∑ r ∈ t, ∑ s ∈ t, g r s := by
      have := sum_congr (s₁ := t) rfl fun r _ => sum_congr (s₁ := t) rfl fun s _ => h r s
      --> this : ∑ r ∈ t, ∑ s ∈ t, (f r s + f s r) = ∑ r ∈ t, ∑ s ∈ t, (g r s + g r s)
      simp only [sum_add_distrib] at this; /-> this : ∑ x ∈ t, ∑ x_1 ∈ t, f x x_1 + ∑ x ∈ t, ∑ x_1 ∈ t, f x_1 x = ∑ x ∈ t, ∑ x_1 ∈ t, g x x_1 + ∑ x ∈ t, ∑ x_1 ∈ t, g x x_1 -/ linarith [sum_comm (s := t) (t := t) (f := f)]
    simp only [mul_sum]; /-> ⊢ … = ∑ x ∈ range uM, ∑ i ∈ range uM, uS p q * (uS x i * F p q x i) -/ exact k _ _ _ fun r s => by simp only [F, uQ, Ps s r, Ss s r, E2 p q s r]; /-> r s : ℕ  ⊢ … + ((uP p q + uP p q) * (uP r s + uP r s) - uP p r * uP q s - uP p r * uP q s) * (uS p q * uS r s * uE p q r s) = uS p q * (uS r s * ((4 * uP p q * uP r s - uP p s * uP q r - uP p r * uP q s) * uE p q r s)) + uS p q * (uS r s * ((4 * uP p q * uP r s - uP p s * uP q r - uP p r * uP q s) * uE p q r s)) -/ ring
  simp only [e, halfS _ _ (F2 _ _)]
  --> ⊢ (∑ x ∈ range uM, ∑ x_1 ∈ range uM, uS x x_1 * ∑ i ∈ range uM, ∑ j ∈ range (i + 1), um i j * F x x_1 i j) / 2 ≤ …
  rw [halfS _ _ fun p q => by simp only [fun r s => ((F1 p q r s).trans (F2 _ _ _ _)).trans (F1 _ _ _ _)]]
  --> ⊢ (∑ i ∈ range uM, ∑ j ∈ range (i + 1), um i j * ∑ i_1 ∈ range uM, ∑ j_1 ∈ range (i_1 + 1), um i_1 j_1 * F i j i_1 j_1) / 2 ≤ …
  simp only [mul_sum, sum_comm (s := range (_+1)) (t := range uM)]
  --> ⊢ (∑ x ∈ range uM, ∑ y ∈ range uM, ∑ x_1 ∈ range (x + 1), ∑ i ∈ range (y + 1), um x x_1 * (um y i * F x x_1 y i)) / 2 ≤ …
  rw [half _ _ fun p r => by rw [sum_comm]; exact sum_congr rfl fun s _ => sum_congr rfl fun q _ => by rw [F1]; ring, sum_div]
  --> ⊢ ∑ i ∈ range uM, (2 * ∑ j ∈ range i, ∑ x ∈ range (i + 1), ∑ i_1 ∈ range (j + 1), um i x * (um j i_1 * F i x j i_1) + ∑ x ∈ range (i + 1), ∑ i_1 ∈ range (i + 1), um i x * (um i i_1 * F i x i i_1)) / 2 ≤ …
  refine sum_le_sum fun p _ => ?_
  --> p : ℕ;  x✝ : p ∈ range uM
  --> ⊢ (2 * ∑ j ∈ range p, ∑ x ∈ range (p + 1), ∑ i ∈ range (j + 1), um p x * (um j i * F p x j i) + ∑ x ∈ range (p + 1), ∑ i ∈ range (p + 1), um p x * (um p i * F p x p i)) / 2 ≤ ∑ q ∈ range (p + 1), urow p q
  rw [sum_comm, mul_sum, ← sum_add_distrib, sum_div]
  --> ⊢ ∑ i ∈ range (p + 1), (2 * ∑ x ∈ range p, ∑ i_1 ∈ range (x + 1), um p i * (um x i_1 * F p i x i_1) + ∑ i_1 ∈ range (p + 1), um p i * (um p i_1 * F p i p i_1)) / 2 ≤ ∑ q ∈ range (p + 1), urow p q
  refine sum_le_sum fun q hq => ?_
  --> q : ℕ;  hq : q ∈ range (p + 1)
  --> ⊢ (2 * ∑ x ∈ range p, ∑ i ∈ range (x + 1), um p q * (um x i * F p q x i) + ∑ i ∈ range (p + 1), um p q * (um p i * F p q p i)) / 2 ≤ urow p q
  have g (r s) : um p q * (um r s * F p q r s) ≤ ug p q r s := by simpa only [F, mul_assoc] using ug_ge p q r s
  rw [urow, if_pos (mem_range_succ_iff.1 hq), add_div, mul_div_cancel_left₀ _ two_ne_zero]
  --> ⊢ … + (∑ i ∈ range (p + 1), um p q * (um p i * F p q p i)) / 2 ≤ ∑ r ∈ range p, ∑ s ∈ range (r + 1), ug p q r s + (∑ s ∈ range (p + 1), ug p q p s) / 2
  gcongr <;> apply g
end Ad
end
end

-- Module Main
def Main.Facts : Prop :=
  ((-(485.1178 : ℝ)) ≤ Numerics.«lower») ∧
  (Numerics.«upper» < (-(463.9198 : ℝ))) ∧
  True
theorem Facts.Fer (h : _root_.Facts) : Fer.Facts :=
  ⟨h.1, trivial⟩
theorem Facts.Rad (h : _root_.Facts) : Rad.Facts := …  -- left out, as it's much like another proof
theorem Facts.Baz (h : _root_.Facts) : Baz.Facts := …  -- left out, as it's much like another proof
theorem Facts.Pg (h : _root_.Facts) : Pg.Facts :=
  ⟨h.2.2.2.2.2.2.2.2.2.2.2.2.2.2.1, trivial⟩
theorem Facts.Pb (h : _root_.Facts) : Pb.Facts :=
  ⟨h.2.2.2.2.2.2.2.2.2.2.2.2.2.2.2.1, h.2.2.2.2.2.2.2.2.2.2.2.2.2.2.2.2.1, h.2.2.2.2.2.2.2.2.2.2.2.2.2.2.2.2.2.1, h.2.2.2.2.2.2.2.2.2.2.2.2.2.2.2.2.2.2.1, h.2.2.2.2.2.2.2.2.2.2.2.2.2.2.2.2.2.2.2.1, h.2.2.2.2.2.2.2.2.2.2.2.2.2.2.2.2.2.2.2.2.1, trivial⟩
theorem Facts.Sos (h : _root_.Facts) : Sos.Facts := …  -- left out, as it's much like another proof
theorem Facts.Ob (h : _root_.Facts) : Ob.Facts :=
  ⟨h.2.2.2.2.2.2.2.2.2.2.2.2.2.2.2.2.2.2.2.2.2.2.2.2.2.2.1, h.2.2.2.2.2.2.2.2.2.2.2.2.2.2.2.2.2.2.2.2.2.2.2.2.2.2.2.1, h.2.2.2.2.2.2.2.2.2.2.2.2.2.2.2.2.2.2.2.2.2.2.2.2.2.2.2.2.1, h.2.2.2.2.2.2.2.2.2.2.2.2.2.2.2.2.2.2.2.2.2.2.2.2.2.2.2.2.2.1, h.2.2.2.2.2.2.2.2.2.2.2.2.2.2.2.2.2.2.2.2.2.2.2.2.2.2.2.2.2.2.1, trivial⟩
theorem Facts.Low (h : _root_.Facts) : Low.Facts :=
  ⟨h.2.2.2.2.2.2.2.2.2.2.2.2.2.2.2.2.2.2.2.2.2.2.2.2.2.2.2.2.2.2.2.1, h.2.2.2.2.2.2.2.2.2.2.2.2.2.2.2.2.2.2.2.2.2.2.2.2.2.2.2.2.2.2.2.2.1, trivial⟩
theorem Facts.Up (h : _root_.Facts) : Up.Facts :=
  ⟨h.2.2.2.2.2.2.2.2.2.2.2.2.2.2.2.2.2.2.2.2.2.2.2.2.2.2.2.2.2.2.2.2.2.1, trivial⟩
theorem Facts.Main (h : _root_.Facts) : Main.Facts := …  -- left out, as it's much like another proof
section
theorem main : Facts → Claim (-485.1178) ∧ ¬Claim (-463.9198) := fun h =>
  ⟨le_trans (by linarith [h.Main.1]) (Ad.lower_le h.Low h.Ob h.Baz h.Rad h.Fer h.Sos h.Pb h.Pg),
   not_le.2 ((Ad.le_upper h.Up).trans_lt (by linarith [h.Main.2.1]))⟩
end
```
